# The first magic angle of twisted bilayer graphene: bounds proved in Lean

## Problem

I want a rigorous lower bound on the first magic coupling of twisted bilayer graphene, in the chiral limit of its continuum model. The Hamiltonian is H = [[0, D†], [D, 0]], where D = [[−i(∂x + i∂y), αU(r)], [αU(−r), −i(∂x + i∂y)]] acts on the two layers. Wavevectors are in units of the distance between the two layers' Dirac points. The coupling α is the tunnelling energy in units of ħv times that distance, where v is graphene's Fermi velocity, so at small twists it's inversely proportional to the angle. The tunnelling is U(r) = Σ exp(2πij/3) [exp(−i qⱼ·r) + 0.1 exp(2i qⱼ·r)], summed over j = 0, 1 and 2, with q₀ = (0, −1), q₁ = (√3/2, 1/2) and q₂ = (−√3/2, 1/2). Its second term is a higher harmonic, of the kind that the lattice's relaxation adds. A coupling is magic if H has a state of zero energy at every quasimomentum, so that its middle bands are perfectly flat. The first is the smallest positive one, so the bound says how small the twist has to be to give flat bands. The known value, from my own plane-wave calculation, is 0.542692622371. Without the higher harmonic it would be 0.5856635584.

## Result

The exact value is 0.542692622371492989221787052324372293061999965664243953035885037379411277668792… The proved lower and upper bounds agree to 22068 decimal places. The bounds differ by 1.1e-22068 of the upper one. The known value quoted above is only approximate.

## The claim in Lean 4

```lean
import Mathlib

open MeasureTheory

abbrev Space := EuclideanSpace ℝ (Fin 2)

/-- The size of the tunnelling's higher harmonic, relative to its first. -/
noncomputable def overtone : ℝ := 0.1

/-- The three shortest vectors from a Dirac point of one layer to those of the other. -/
noncomputable def q : Fin 3 → Space :=
  ![!₂[0, -1], !₂[√3 / 2, 1 / 2], !₂[-√3 / 2, 1 / 2]]

/-- The plane wave of wavevector `k`. -/
noncomputable def wave (k r : Space) : ℂ :=
  Complex.exp (Complex.I * (k 0 * r 0 + k 1 * r 1))

noncomputable def tunnelling (r : Space) : ℂ :=
  ∑ j : Fin 3, Complex.exp (2 * Real.pi * Complex.I * j.val / 3) *
    (wave (-q j) r + overtone * wave (q j) r ^ 2)

/-- The operator -i (∂x + i ∂y), which is the corner of one layer's Dirac Hamiltonian. -/
noncomputable def dirac (ψ : Space → ℂ) (r : Space) : ℂ :=
  -Complex.I * (fderiv ℝ ψ r !₂[1, 0] + Complex.I * fderiv ℝ ψ r !₂[0, 1])

/-- `ψ` is a Bloch wave of quasimomentum `k`, for the lattice of the tunnelling's periods `a`. -/
def IsBloch (k : Space) (ψ : Space → ℂ) : Prop :=
  ContDiff ℝ (⊤ : ℕ∞) ψ ∧ ∀ a, (∀ j, wave (q j) a = 1) → ∀ r, ψ (r + a) = wave k a * ψ r

/-- At coupling `α`, every quasimomentum has a state of zero energy, with amplitudes `ψ` and `φ` on
one sublattice of the two layers. -/
def IsMagic (α : ℝ) : Prop :=
  ∀ k, ∃ ψ φ, IsBloch k ψ ∧ IsBloch k φ ∧ (ψ ≠ 0 ∨ φ ≠ 0) ∧
    ∀ r, dirac ψ r + α * tunnelling r * φ r = 0 ∧ dirac φ r + α * tunnelling (-r) * ψ r = 0

/-- No positive coupling below `bound` is magic. -/
def Claim (bound : ℝ) : Prop :=
  ∀ α, 0 < α → IsMagic α → bound ≤ α
```

## Numerical facts

These assertions were checked in ball arithmetic. The proof assumes them, as the proposition `Facts` about exact real numbers, with their definitions in the namespace `Numerics`. A body of `...` stands for an array in the certificate.

```python
# Written by solver/run.sh, for overtone = 1/10. See solver/README.md.
bits = 16384
tn = real(1)  # The overtone is tn / td.
td = real(10)
nil = real(0)
size = 4969  # The trial functions vanish unless a + b < size.
words = 5
wordbits = 7340
guard = 230
dual = 0  # The number of the left trial function. The right one is number 0.
def sec(side: Nat) -> Nat:
    return 1
tsize = 12  # The same as size, for the test functions.
rad = 3  # Beyond this momentum the kinetic term dominates.
cores = 3
win = 13  # The interval that contains lam.
cmax = real(19)  # A bound on the inverse of the stiffened operator there.
mass = 0.837  # A bound on the sum of a trial function's absolute values.
eta = 1 / real(2) ** 10
eps = 1 / real(2) ** 36670  # A bound on the residuals.
delta = 1 / real(2) ** 73310  # The first magic coupling is within this of |lam|, where lam is the sum of these words.
last = 10
@table(11)
def word(j: Nat) -> Real:
    return (real(197116096961304727572923…(2210 characters)) if j == 0 else real(395978599227689331645058…(2209 characters)) if j == 1 else real(229940972776967901204089…(2210 characters)) if j == 2 else real(104522460964036486024587…(2210 characters)) if j == 3 else real(163855943794532350090589…(2210 characters)) if j == 4 else real(530659478769745518346663…(2209 characters)) if j == 5 else real(317598464946496429835570…(2210 characters)) if j == 6 else real(361844015009881402861058…(2210 characters)) if j == 7 else real(143875751318130014780335…(2210 characters)) if j == 8 else real(202851076353424065321799…(2210 characters)) if j == 9 else real(0)) / real(2) ** (7340 * (j + 1))

… (the rest is unrolled code or a table)
# The words of 1 / lam and 1 / lam ** 2, and then the same with guard bits.
@table(10)
def inv1(j: Nat) -> Real:
    return (real(115481723997380328506850…(2280 characters)) if j == 0 else real(619757822964809213030441…(2279 characters)) if j == 1 else real(167070091438034910902801…(2279 characters)) if j == 2 else real(346175339726061942947715…(2279 characters)) if j == 3 else real(522809279972175309353341…(2279 characters)) if j == 4 else real(115481723997380328506850…(2280 characters)) if j == 5 else real(619757822964809213030441…(2279 characters)) if j == 6 else real(167070091438034910902801…(2279 characters)) if j == 7 else real(346175339726061942947715…(2279 characters)) if j == 8 else real(522809279972175309353341…(2279 characters))) / real(2) ** (wordbits * (j % words + 1) + guard)
… (the rest is unrolled code or a table)
# Left out here: 3 repetitive lines, which define inv2.

def extent(i0: Nat, i1: Nat) -> Nat: ...
def base(i0: Nat, i1: Nat) -> Nat: ...
def layout(i0: Nat) -> Nat: ...
def fix(i0: Nat, i1: Nat) -> Nat: ...
def steps(i0: Nat) -> Nat: ...
def node(i0: Nat, i1: Nat) -> Real: ...
def bnd(i0: Nat, i1: Nat) -> Real: ...
def stiff(i0: Nat, i1: Nat) -> Nat: ...
def which(i0: Nat, i1: Nat, i2: Nat) -> Nat: ...
def corenumber(i0: Nat, i1: Nat) -> Nat: ...
def sitenumber(i0: Nat, i1: Nat) -> Nat: ...
def testvalue(i0: Nat, i1: Nat) -> Real: ...

# ======== Rebuilding the trial functions from data.npz. The proof treats what comes out as arbitrary numbers. ========
# An amplitude is a sum of exact words. Rows a + b = const are solved for from the outside in, each site from the equation
# of a "centre" site. Amplitudes on the X sublattice follow exactly. Those on the Y sublattice, which leave out a factor
# lam, need a rounded product, and get a small correction from the data that keeps the recurrence stable.

two = real(2)
huge = two ** (16300 - 2 * guard)
down = 1 / two ** 64

@table(300)
def chunks(n: Nat) -> Real:
    return two ** (64 * n)

# The whole part of x, which is below 2^64.
def whole(x: Real) -> Nat:
    m64 = 0
    m63 = m64 if x < m64 + 9223372036854775808 else m64 + 9223372036854775808
    m62 = m63 if x < m63 + 4611686018427387904 else m63 + 4611686018427387904
    m61 = m62 if x < m62 + 2305843009213693952 else m62 + 2305843009213693952
    m60 = m61 if x < m61 + 1152921504606846976 else m61 + 1152921504606846976
    m59 = m60 if x < m60 + 576460752303423488 else m60 + 576460752303423488
    m58 = m59 if x < m59 + 288230376151711744 else m59 + 288230376151711744
    … (57 more lines like those above)
    m0 = m1 if x < m1 + 1 else m1 + 1
    return m0

def peel(y: Real) -> Real:
    z = y / down
    return z - whole(z)

def fraction(y: Real, n: Nat) -> Real:
    return peel(y) if n <= 1 else fraction(fraction(y, n // 2), n - n // 2)

def length(x: Real, lo: Nat, step: Nat) -> Nat:
    return lo + 1 if step == 0 else length(x, lo if x < chunks(lo + step) else lo + step, step // 2)

def nonzero(x: Real, u: Real) -> Real:
    n = length(abs(x) / (u / 4), 0, 128)
    y = x + (chunks(n) + 1) * (u / 2)
    return x + (0.5 - fraction(y / (u * chunks(n)), n)) / (1 / u)

# The multiple of u that is nearest to x.
def nearest(x: Real, u: Real) -> Real:
    return 0 if x == 0 else nonzero(x, u)

def head(level: Nat, x: Real) -> Real:
    return nearest(x, 1 / two ** (wordbits * (level + 1))) if level < 2 * words else 0

@table(words + 1)
def lsb(l: Nat) -> Real:
    return two ** (wordbits * l) / two ** (wordbits * words)

def isx(a: Nat, b: Nat) -> Nat:
    return 1 if a < b else 0

def gap(a: Nat, b: Nat) -> Nat:
    return (a - b) + (b - a)

# The number of rows that are solved for before this site's.
def order(a: Nat, b: Nat) -> Nat:
    return 4972 - (a + b + 2 * isx(a, b))

# A cell of a stage's table is described by one number. Its role is 0 for nothing, 1 for a word, 2 for a carry,
# and 3, 4 and 5 for the steps of the extra product at the seam between the sublattices.
def pack(a: Nat, b: Nat, l: Nat, c: Nat, side: Nat, role: Nat, k: Nat) -> Nat:
    return a + 16384 * (b + 16384 * (l + 8 * (c + 2 * (side + 2 * (role + 8 * k)))))
def ca(d: Nat) -> Nat:
    return d % 16384
def cb(d: Nat) -> Nat:
    return d // 16384 % 16384
def cl(d: Nat) -> Nat:
    return d // 268435456 % 8
def cc(d: Nat) -> Nat:
    return d // 2147483648 % 2
def cside(d: Nat) -> Nat:
    return d // 4294967296 % 2
def crole(d: Nat) -> Nat:
    return d // 8589934592 % 8
def cstage(d: Nat) -> Nat:
    return d // 68719476736
def cx(d: Nat) -> Nat:
    return isx(ca(d), cb(d))
def cpos(d: Nat) -> Nat:
    return gap(ca(d), cb(d)) // 6
def cp(d: Nat) -> Nat:
    return cb(d) + 2
def cq(d: Nat) -> Nat:
    return ca(d) + 0

# The layout of a stage is its width + 4096 * (its number of words + 8 * (1 if it carries between words, else 0)).
def width(y: Nat) -> Nat:
    return y % 4096
def depth(y: Nat) -> Nat:
    return y // 4096 % 8
def slots(y: Nat) -> Nat:
    return depth(y) * (1 + y // 32768)

def locate(k: Nat, row: Nat, x: Nat, side: Nat, pos: Nat, l: Nat, c: Nat, role: Nat) -> Nat:
    o = k * 4 + row
    r = 4972 - o - 2 * x
    g = 6 * pos + (2 + 3 * (r % 2) if x == 1 else 4 - 3 * (r % 2))
    a = (r - g if x == 1 else r + g) // 2
    return 0 if r < g or (x == 1 if 2 < role else extent(o, l + role - 1) <= g) else pack(a, r - a, l, c, side, role, k)

def describe(k: Nat, i: Nat) -> Nat:
    y = layout(k)
    s = i // 2 % slots(y)
    pos = i // 2 // slots(y) % (width(y) + 3)
    n = i // 2 // slots(y) // (width(y) + 3)
    l = slots(y) - 1 - s
    return (locate(k, n // 1 // 2, n // 1 % 2, n % 1, pos - 3, l, i % 2, 3 + pos if pos < 3 else 1) if l < depth(y) else
        0 if pos < 3 else locate(k, n // 1 // 2, n // 1 % 2, n % 1, pos - 3, s, i % 2, 2))

def hdescribe(k: Nat, i: Nat) -> Nat:
    y = layout(k)
    n = (i - 1) // 2 // width(y)
    return 0 if i == 0 else locate(k, n // 1 % 4, 0, n % 1, (i - 1) // 2 % width(y), n // 1 // 4, (i - 1) % 2, 1)

def start(y: Nat, side: Nat, a: Nat, b: Nat, pos: Nat) -> Nat:
    return ((((order(a, b) % 4) * 2 + isx(a, b)) * 1 + side) * (width(y) + 3) + pos) * slots(y) * 2

# The address of a word's two components is their index in this stage's table, or 2^20 more than that in the last
# stage's, or 2^21 if they vanish.
def address(d: Nat, a: Nat, b: Nat, l: Nat) -> Nat:
    o = order(a, b)
    y = layout(o // 4)
    return 2097152 if depth(y) <= l or extent(o, l) <= gap(a, b) else (
        start(y, cside(d), a, b, gap(a, b) // 6 + 4) - 2 * (l + 1) + (0 if o // 4 == cstage(d) else 1048576))

def seam(d: Nat, pos: Nat, l: Nat) -> Nat:
    y = layout(cstage(d))
    return 2097152 if depth(y) <= l else start(y, cside(d), ca(d), cb(d), pos + 1) - 2 * (l + 1)

def carry(d: Nat, l: Nat) -> Nat:
    y = layout(cstage(d))
    return 2097152 if y < 32768 or l == 0 else start(y, cside(d), ca(d), cb(d), cpos(d) + 3) + 2 * (l - 1)

def heads(d: Nat, up: Nat) -> Nat:
    y = layout(cstage(d))
    return 0 if d == 0 or cx(d) == 1 or 2 < crole(d) or depth(y) <= cl(d) + up else (
        ((((cl(d) + up) * 4 + order(ca(d), cb(d)) % 4) * 1 + cside(d)) * width(y) + cpos(d)) * 2 + cc(d) + 1)

# The other neighbours of the centre, with 2 added to their coordinates, and the component of each that is needed.
def na(d: Nat, m: Nat) -> Nat:
    return ca(d) + (2 if m == 0 else 3 if m == 1 else 1 if m == 2 else 0 if m == 3 else 4)
def nb(d: Nat, m: Nat) -> Nat:
    return cb(d) + (5 if m == 0 else 3 if m == 1 else 4 if m == 2 else 6 if m == 3 else 4)
def nc(d: Nat, m: Nat) -> Nat:
    j = cc(d) + (0 if m == 0 else 2 if m == 1 else 1 if m == 2 else 2 if m == 3 else 1)
    return (2 * (j + sec(cside(d))) if na(d, m) < 2 else 2 * j if nb(d, m) < 2 else j) % 3

def neighbour(d: Nat, m: Nat) -> Nat:
    a = gap(na(d, m), 2) - (2 - nb(d, m))
    b = gap(nb(d, m), 2) - (2 - na(d, m))
    return address(d, a, b, cl(d)) if isx(a, b) == (1 if crole(d) == 3 else cx(d)) else 2097152

# A cell's inputs 0 to 4 are neighbours, 5 and 6 are carries, 7 is from across the seam, and the rest are the centre's words.
def source(d: Nat, e: Nat) -> Nat:
    r = crole(d)
    return (2097152 if d == 0 else
        (2097152 if e < 7 else seam(d, 0, cl(d) + e - 7)) if r == 4 else
        (2097152 if e < 5 or e == 7 else seam(d, 1, cl(d) + e - 5) if e < 7 else seam(d, 0, cl(d) + e - 7)) if r == 5 else
        neighbour(d, e) if e < 5 else
        (carry(d, cl(d) + e - 5) if r == 1 else 2097152) if e < 7 else
        (seam(d, 2, cl(d)) if r < 3 and cx(d) == 0 and cpos(d) == 0 else 2097152) if e == 7 else
        (address(d, cp(d), cq(d), cl(d)) if e == 8 and (cx(d) == 1 or r == 3) else 2097152) if isx(cp(d), cq(d)) == 0 else
        2097152 if r == 3 else address(d, cp(d), cq(d), cl(d) + e - 7))

def hsource(d: Nat, j: Nat) -> Nat:
    return 0 if d == 0 or isx(cp(d), cq(d)) == 0 else address(d, cp(d), cq(d), cl(d) + j // 2) % 1048576 + j % 2

def momentum(d: Nat, f: Real, g: Real) -> Real:
    j = (2 * cc(d) + 0 + sec(cside(d))) % 3
    return f * (cp(d) + cq(d)) + g * cq(d) if j == 0 else g * cp(d) - f * cq(d) if j == 1 else f * -cp(d) - g * (cp(d) + cq(d))

def hterm(d: Nat, j: Nat, f: Real, g: Real) -> Real:
    return 0 if hsource(d, 2 * j) == 0 else inv2(j + (words if cl(d) == 0 else 0)) * momentum(d, f, g)

def hcell(d: Nat, z0: Real, z1: Real, z2: Real, z3: Real, z4: Real, z5: Real, z6: Real, z7: Real, z8: Real, z9: Real) -> Real:
    n = depth(layout(cstage(d))) - cl(d) - 1
    return 0 if d == 0 else nearest(hterm(d, 0, z0, z1) if n == 0 else hterm(d, 0, z0, z1) + hterm(d, 1, z2, z3) if n == 1 else hterm(d, 0, z0, z1) + hterm(d, 1, z2, z3) + hterm(d, 2, z4, z5) if n == 2 else hterm(d, 0, z0, z1) + hterm(d, 1, z2, z3) + hterm(d, 2, z4, z5) + hterm(d, 3, z6, z7) if n == 3 else hterm(d, 0, z0, z1) + hterm(d, 1, z2, z3) + hterm(d, 2, z4, z5) + hterm(d, 3, z6, z7) + hterm(d, 4, z8, z9), lsb(cl(d)))

def take(d: Nat, e: Nat, f: Real, g: Real) -> Real:
    j = nc(d, e) if e < 5 else cc(d)
    return (inv1(e - 7 + (words if cl(d) == 0 else 0)) * (f if j == 0 else g) if crole(d) == 4 else
        (f + g if j == 2 else f if j == 0 else g) if e < 8 else
        inv1(e - 8) * (f if j == 0 else g) if crole(d) == 5 else
        momentum(d, f, g) if cx(d) == 1 or crole(d) == 3 else inv2(e - 8) * momentum(d, f, g))

def minus(x: Real, j: Nat, f: Real) -> Real:
    return x + f if j == 2 else x - f

def correction(d: Nat) -> Real:
    i = base(order(ca(d), cb(d)), 0) + (cpos(d) * 1 + cside(d)) * 2 + cc(d)
    x = real(fix(0, i) * 1 + fix(1, i) * 256 + fix(2, i) * 65536 + fix(3, i) * 16777216 + fix(4, i) * 4294967296)
    return (x if fix(0, i) % 2 == 0 else -1 - x) / 2 * lsb(0)

def solve(d: Nat, lead: Real, extra: Real, carried: Real, n0: Real, n1: Real, n2: Real, n3: Real, n4: Real) -> Real:
    first = td * minus(minus(minus(lead, nc(d, 0), n0), nc(d, 1), n1), nc(d, 2), n2)
    return first + minus(minus(extra + carried, nc(d, 3), n3), nc(d, 4), n4)

def combine(d: Nat, h0: Real, h1: Real, n0: Real, n1: Real, n2: Real, n3: Real, n4: Real, c0: Real, c1: Real, across: Real, z0: Real, z1: Real, z2: Real, z3: Real) -> Real:
    n = depth(layout(cstage(d))) - cl(d) - 1
    return solve(d, z0, nil, c0 - c1, n0, n1, n2, n3, n4) if cx(d) == 1 or crole(d) == 3 else (
        solve(d, h0 if n == 0 else z0 - h1 + h0 if n == 1 else z0 + z1 - h1 + h0 if n == 2 else z0 + z1 + z2 - h1 + h0 if n == 3 else z0 + z1 + z2 + z3 - h1 + h0,
            across + correction(d) if cl(d) == 0 else across, c0 - c1, n0, n1, n2, n3, n4))

def cell(d: Nat, h0: Real, h1: Real, n0: Real, n1: Real, n2: Real, n3: Real, n4: Real, c0: Real, c1: Real, across: Real, z0: Real, z1: Real, z2: Real, z3: Real) -> Real:
    r = crole(d)
    return (0 if r == 0 else combine(d, h0, h1, n0, n1, n2, n3, n4, c0, c1, across, z0, z1, z2, z3) if r == 1 or r == 3 else
        nearest(combine(d, h0, h1, n0, n1, n2, n3, n4, c0, c1, across, z0, z1, z2, z3), lsb(cl(d) + 1)) if r == 2 else
        nearest(across + z0 + z1 + z2 + z3, lsb(cl(d))) if r == 4 else z0 + z1 + z2 + z3 - c1 + c0)

e0 = 0
e1 = 1
e2 = 2
e3 = 3
e4 = 4
e5 = 5
e6 = 6
e7 = 7
e8 = 8
e9 = 9
e10 = 10
e11 = 11
e12 = 12
e13 = 13

# Each stage rounds its products on all cores (H), and then solves for its rows in order (T).
@table(2)
def T0(i: Nat) -> Real:
    return 0
@table(113)
def H1(i: Nat) -> Real:
    d = hdescribe(1, i)
    return hcell(d, T0(hsource(d, e0)), T0(hsource(d, e1)), nil, nil, nil, nil, nil, nil, nil, nil)
@table(272)
def T1(i: Nat) -> Real:
    d = describe(1, i)
    def f(e: Nat) -> Real:
        j = source(d, e)
        j1 = j + 1
        return (take(d, e, T1(j), T1(j1)) if j1 < i else nil) if j < i else take(d, e, T0(j % 1048576), T0(j1 % 1048576)) if j < 2097152 else nil
    return cell(d, H1(heads(d, e0)), H1(heads(d, e1)), f(e0), f(e1), f(e2), f(e3), f(e4), f(e5), f(e6), f(e7), f(e8), nil, nil, nil)
# Left out here: 8400 repetitive lines, which define H2, T2, H3, T3, H4, T4, H5, T5, H6, T6, H7, T7 and more.

@table(11553)
def H702(i: Nat) -> Real:
    d = hdescribe(702, i)
    return hcell(d, T701(hsource(d, e0)), T701(hsource(d, e1)), T701(hsource(d, e2)), T701(hsource(d, e3)), T701(hsource(d, e4)), T701(hsource(d, e5)), T701(hsource(d, e6)), T701(hsource(d, e7)), nil, nil)
# Left out here: 3020 repetitive lines, which define T702, H703, T703, H704, T704, H705, T705, H706, T706, H707, T707, H708 and more.

@table(7721)
def H954(i: Nat) -> Real:
    d = hdescribe(954, i)
    return hcell(d, T953(hsource(d, e0)), T953(hsource(d, e1)), T953(hsource(d, e2)), T953(hsource(d, e3)), T953(hsource(d, e4)), T953(hsource(d, e5)), T953(hsource(d, e6)), T953(hsource(d, e7)), T953(hsource(d, e8)), T953(hsource(d, e9)))
# Left out here: 3464 repetitive lines, which define T954, H955, T955, H956, T956, H957, T957, H958, T958, H959, T959, H960 and more.

def G0(k: Nat, i: Nat) -> Real:
    return (((((T0(i) if k < 1 else T1(i)) if k < 2 else (T2(i) if k < 3 else T3(i))) if k < 4 else ((T4(i) if k < 5 else T5(i)) if k < 6 else (T6(i) if k < 7 else T7(i)))) if k < 8 else (((T8(i) if k < 9 else T9(i)) if k < 10 else (T10(i) if k < 11 else T11(i))) if k < 12 else ((T12(i) if k < 13 else T13(i)) if k < 14 else (T14(i) if k < 15 else T15(i))))) if k < 16 else ((((T16(i) if k < 17 else T17(i)) if k < 18 else (T18(i) if k < 19 else T19(i))) if k < 20 else ((T20(i) if k < 21 else T21(i)) if k < 22 else (T22(i) if k < 23 else T23(i)))) if k < 24 else (((T24(i) if k < 25 else T25(i)) if k < 26 else (T26(i) if k < 27 else T27(i))) if k < 28 else ((T28(i) if k < 29 else T29(i)) if k < 30 else (T30(i) if k < 31 else T31(i))))))
# Left out here: 74 repetitive lines, which define G32, G64, G96, G128, G160, G192, G224, G256, G288, G320, G352, G384 and more.

def G1216(k: Nat, i: Nat) -> Real:
    return ((((T1216(i) if k < 1217 else (T1217(i) if k < 1218 else T1218(i))) if k < 1219 else (T1219(i) if k < 1220 else (T1220(i) if k < 1221 else T1221(i)))) if k < 1222 else ((T1222(i) if k < 1223 else (T1223(i) if k < 1224 else T1224(i))) if k < 1225 else ((T1225(i) if k < 1226 else T1226(i)) if k < 1227 else (T1227(i) if k < 1228 else T1228(i))))) if k < 1229 else (((T1229(i) if k < 1230 else (T1230(i) if k < 1231 else T1231(i))) if k < 1232 else ((T1232(i) if k < 1233 else T1233(i)) if k < 1234 else (T1234(i) if k < 1235 else T1235(i)))) if k < 1236 else ((T1236(i) if k < 1237 else (T1237(i) if k < 1238 else T1238(i))) if k < 1239 else ((T1239(i) if k < 1240 else T1240(i)) if k < 1241 else (T1241(i) if k < 1242 else T1242(i))))))
def stage(k: Nat, i: Nat) -> Real:
    return (((((G0(k, i) if k < 32 else G32(k, i)) if k < 64 else (G64(k, i) if k < 96 else G96(k, i))) if k < 128 else ((G128(k, i) if k < 160 else G160(k, i)) if k < 192 else (G192(k, i) if k < 224 else (G224(k, i) if k < 256 else G256(k, i))))) if k < 288 else (((G288(k, i) if k < 320 else G320(k, i)) if k < 352 else (G352(k, i) if k < 384 else (G384(k, i) if k < 416 else G416(k, i)))) if k < 448 else ((G448(k, i) if k < 480 else G480(k, i)) if k < 512 else (G512(k, i) if k < 544 else (G544(k, i) if k < 576 else G576(k, i)))))) if k < 608 else ((((G608(k, i) if k < 640 else G640(k, i)) if k < 672 else (G672(k, i) if k < 704 else (G704(k, i) if k < 736 else G736(k, i)))) if k < 768 else ((G768(k, i) if k < 800 else G800(k, i)) if k < 832 else (G832(k, i) if k < 864 else (G864(k, i) if k < 896 else G896(k, i))))) if k < 928 else (((G928(k, i) if k < 960 else G960(k, i)) if k < 992 else (G992(k, i) if k < 1024 else (G1024(k, i) if k < 1056 else G1056(k, i)))) if k < 1088 else ((G1088(k, i) if k < 1120 else G1120(k, i)) if k < 1152 else (G1152(k, i) if k < 1184 else (G1184(k, i) if k < 1216 else G1216(k, i)))))))

# Vectors with even numbers are words of the trial functions, and those with odd numbers are test functions.
def trial(side: Nat, k: Nat, l: Nat) -> Nat:
    return 2 * side + 4 * k + 8 * l
def test(s: Nat, i: Nat, e: Nat, p: Nat, q: Nat, j: Nat) -> Nat:
    return 1 + 2 * j + 4 * (which(s, i, e) * cores + corenumber(p, q))
def live(v: Nat, a: Nat, b: Nat) -> Nat:
    return 1 if v % 2 == 1 or (v // 4 % 2 != isx(a, b) and gap(a, b) < extent(order(a, b), v // 8)) else 0
def val(v: Nat, a: Nat, b: Nat, c: Nat) -> Real:
    k = order(a, b) // 4
    return testvalue(2 * sitenumber(a, b) + c, v // 2) if v % 2 == 1 else stage(k, start(layout(k), v // 2 % 2, a, b, gap(a, b) // 6 + 4) - 2 * (v // 8 + 1) + c)
def solved(p: Nat, q: Nat) -> Nat:
    return 1 if q + 1 < p else 0

# ======== The facts. The proof unfolds only this part, and the definitions of tn, td, word, lam and delta. ========
# A site (a, b) is the momentum a + b exp(i pi / 3). Component j of an amplitude x is Re(exp(2 pi i j / 3) x).

def rough(x: Real) -> Real:
    y = x * huge
    return x + y - y

def nrm(f: Real, g: Real) -> Real:
    return (abs(f) + abs(g) + abs(f + g)) * 0.625

def dot(f0: Real, f1: Real, g0: Real, g1: Real) -> Real:
    return g0 * (f0 - f1) - g1 * (f0 + 2 * f1)

def on(n: Nat, v: Nat, a: Nat, b: Nat) -> Nat:
    return live(v, a, b) if (a + 2 * b) % 3 == 1 and a + b < n else 0

def comp(n: Nat, v: Nat, a: Nat, b: Nat, j: Nat) -> Real:
    return (-(val(v, a, b, 0) + val(v, a, b, 1)) if j % 3 == 2 else val(v, a, b, j % 3)) if on(n, v, a, b) == 1 else 0

def half(a: Nat, b: Nat) -> Real:
    return real(0) if a < b else 0.5 if a == b else 1

def wt(p: Nat, q: Nat) -> Real:
    return half(p, 0) * half(q, 0)

def piece(n: Nat, v: Nat, a: Nat, c: Nat, b: Nat, d: Nat, j: Nat) -> Real:
    return half(a, c) * half(b, d) * comp(n, v, a - c, b - d, j)

# Vector number v, cut off at size n and extended from the wedge by the symmetry of sector s, at (a - 2, b - 2).
def amp(s: Nat, n: Nat, v: Nat, a: Nat, b: Nat, j: Nat) -> Real:
    return comp(n, v, a - 2, b - 2, j) if 2 < a and 2 < b else (
        piece(n, v, a, 2, b, 2, j) + piece(n, v, 4, a + b, a, 2, j + s * 2) + piece(n, v, b, 2, 4, a + b, j + s)
        + (piece(n, v, a + b, 4, 2, b, 2 * j) + piece(n, v, 2, b, 2, a, 2 * (j + s * 2)) + piece(n, v, 2, a, a + b, 4, 2 * (j + s))))

# The kinetic term, and td times the tunnelling term.
def dop(s: Nat, n: Nat, v: Nat, p: Nat, q: Nat, j: Nat) -> Real:
    return p * amp(s, n, v, p + 2, q + 2, j) - q * amp(s, n, v, p + 2, q + 2, j + 2)

def vop(s: Nat, n: Nat, v: Nat, p: Nat, q: Nat, j: Nat) -> Real:
    j0 = 2 * (j + s * 2)
    j1 = 2 * (j + 1 + s * 2)
    j2 = 2 * (j + 2 + s * 2)
    return (td * (amp(s, n, v, q + 2, p + 3, j0) + amp(s, n, v, q + 3, p + 1, j1) + amp(s, n, v, q + 1, p + 2, j2))
        + tn * (amp(s, n, v, q + 2, p, j0) + amp(s, n, v, q, p + 4, j1) + amp(s, n, v, q + 4, p + 2, j2)))

vnorm = 3 * (1 + abs(tn / td))
lam = sum(word(j) for j in range(last + 1))

# ---- Test functions, which exclude every eigenvalue up to |lam| outside a window around lam. ----
def tval(s: Nat, v: Nat, a: Nat, b: Nat, c: Nat) -> Real:
    return amp(2 * s + 2, tsize, v, a + 2, b + 2, c)

def thop(s: Nat, v: Nat, a: Nat, b: Nat, c: Nat) -> Real:
    return vop(2 * s + 2, tsize, v, a, b, c) / td

def unit(j: Nat) -> Real:
    return 1 if j % 3 == 0 else -0.5

def twin(s: Nat, p: Nat, q: Nat, j: Nat) -> Nat:
    return 2 * j if q == 0 else 2 * (j + s) if p == 0 else j

def tres(s: Nat, v: Nat, k: Real, x: Real, p: Nat, q: Nat, j: Nat, a: Nat, b: Nat, c: Nat) -> Real:
    return (wt(a, b) * ((1 + k * (real(1) if a == 1 and b == 0 else 0)) * dop(2 * s + 2, tsize, v, a, b, c) - x * thop(s, v, a, b, c))
        - (0.5 * (unit(c + j) + unit(c + twin(s, p, q, j))) if a == p and b == q else 0))

def terr(s: Nat, v: Nat, k: Real, x: Real, p: Nat, q: Nat, j: Nat) -> Real:
    return sum(nrm(tres(s, v, k, x, p, q, j, a, b, 0), tres(s, v, k, x, p, q, j, a, b, 1)) for a in range(tsize + 2) for b in range(tsize + 2))

def tsum(s: Nat, v: Nat) -> Real:
    return sum(wt(a, b) * nrm(tval(s, v, a, b, 0), tval(s, v, a, b, 1)) for a in range(tsize + 2) for b in range(tsize + 2))

def tdiff(s: Nat, u: Nat, v: Nat) -> Real:
    return sum(wt(a, b) * nrm(thop(s, v, a, b, 0) - thop(s, u, a, b, 0), thop(s, v, a, b, 1) - thop(s, u, a, b, 1))
        for a in range(tsize + 2) for b in range(tsize + 2))

assert 1 <= rad and rad <= tsize and abs(lam) * vnorm <= 3 / 4 * rad
assert all((p + 2 * q) % 3 != 1 or rad ** 2 <= p ** 2 + p * q + q ** 2 or (
        all(tsum(s, test(s, i, e, p, q, j)) <= bnd(s, i) and terr(s, test(s, i, e, p, q, j), stiff(s, i), node(s, i + e), p, q, j) <= 1 / 32 for e in range(2))
        and (node(s, i + 1) - node(s, i)) * tdiff(s, test(s, i, 0, p, q, j), test(s, i, 1, p, q, j)) <= 11 / 8)
    for s in range(3) for i in range(steps(s)) for p in range(rad) for q in range(rad) for j in range(2))
assert all(node(s, 0) <= -abs(lam) and abs(lam) < node(s, steps(s)) for s in range(3))
assert all(0 <= bnd(s, i) and (stiff(s, i) == 0 or (stiff(s, i) == 1 and (s == sec(0) or s == sec(dual))
        and lam - eta <= node(s, i) and node(s, i + 1) <= lam + eta and 8 * bnd(s, i) + 4 <= cmax))
    for s in range(3) for i in range(steps(s)))
assert (sec(0) < 3 and (1 + sec(dual) + sec(0)) % 3 == 0 and win < steps(sec(0)) and stiff(sec(0), win) == 1
    and node(sec(0), win) <= lam - delta and lam + delta <= node(sec(0), win + 1) and 0 < delta and delta <= eta and 0 <= eps
    and (abs(lam) + delta) * vnorm <= 3 / 4 * rad)

# ---- Powers of lam in several words. Long sums go in order of size, so that they stay exact until they have cancelled. ----
def part(u: Nat, level: Nat, x: Real) -> Real:
    return head(level, x) if u == 0 else x - head(level, x)

@table(last + 1)
def pow2(m: Nat) -> Real:
    return sum(part(u, i + j, word(i) * word(j)) if min(i + j + u, last) == m else 0 for i in range(last + 1) for j in range(last + 1) for u in range(2))

@table(last + 1)
def pow3(m: Nat) -> Real:
    return sum(part(u, i + j, pow2(i) * word(j)) if min(i + j + u, last) == m else 0 for i in range(last + 1) for j in range(last + 1) for u in range(2))

def powers(k: Nat, j: Nat) -> Real:
    return (real(1) if j == 0 else 0) if k == 0 else word(j) if k == 1 else pow2(j) if k == 2 else pow3(j)

def slot(k: Nat, level: Nat, stop: Nat, m: Nat) -> Real:
    x = sum(powers(k, j) if min(j + level, stop) == m else 0 for j in range(last + 1))
    return rough(x) if m == stop else x

# ---- The trial functions, which are sums of lam ** k times vector number trial(side, k, l). ----
def ham(side: Nat, k: Nat, l: Nat, p: Nat, q: Nat, j: Nat) -> Real:
    return (td * dop(sec(side), size, trial(side, 0, l), p, q, j) if k == 0 else
        td * dop(sec(side), size, trial(side, 1, l), p, q, j) - vop(sec(side), size, trial(side, 0, l), p, q, j) if k == 1 else
        -vop(sec(side), size, trial(side, 1, l), p, q, j))

@table(3, words, words + 1)
def factor(k: Nat, l: Nat, m: Nat) -> Real:
    return slot(k, words - 1 - l, words, m)

def res(side: Nat, p: Nat, q: Nat, j: Nat) -> Real:
    @table(words, 3)
    def term(l: Nat, k: Nat) -> Real:
        return ham(side, k, l, p, q, j)
    return sum(factor(k, l, m) * term(l, k) for m in range(words + 1) for k in range(3) for l in range(words))

def kind(p: Nat, q: Nat) -> Nat:
    return (1 if solved(p, q) == 1 else 2) if p + q < size + 2 and (p + 2 * q) % 3 == 1 else 0

assert all((kind(p, q) != 1 or all(sum(ham(side, k, l, p, q, j) for l in range(words)) == 0 for j in range(2) for k in range(3)))
        and (kind(p, q) != 2 or nrm(res(side, p, q, 0), res(side, p, q, 1)) <= td * eps)
    for side in range(dual + 1) for p in range(size + 2) for q in range(size + 2))

def tamp(side: Nat, k: Nat, l: Nat, p: Nat, q: Nat, j: Nat) -> Real:
    return amp(sec(side), size, trial(side, k, l), p + 2, q + 2, j)

near = rough(lam)

def psi(side: Nat, p: Nat, q: Nat, j: Nat) -> Real:
    return rough(sum(tamp(side, 0, l, p, q, j) for l in range(words))) + near * rough(sum(tamp(side, 1, l, p, q, j) for l in range(words)))

assert all(psi(side, 1, 0, 0) != 0 and show(sum(0 if kind(p, q) == 0 else wt(p, q) * nrm(psi(side, p, q, 0), psi(side, p, q, 1))
    for p in range(size + 2) for q in range(size + 2))) <= mass for side in range(dual + 1))

def energy(p: Nat, q: Nat) -> Real:
    f = psi(0, p, q, 0)
    g = psi(0, p, q, 1)
    return dot(f if dual == 0 else psi(dual, p, q, 0), g if dual == 0 else psi(dual, p, q, 1), p * f + q * (f + g), p * g - q * f)

kinetic = show(sum(0 if kind(p, q) == 0 else wt(p, q) * energy(p, q) for p in range(size + 2) for q in range(size + 2)) / 1.5)

def zdot(p: Real, q: Real, f0: Real, f1: Real, g0: Real, g1: Real) -> Real:
    return f0 * ((p + 2 * q) * g0 + (q - p) * g1) + f1 * ((q - p) * g0 - (2 * p + q) * g1)

def weigh(p: Nat, q: Nat, x: Real) -> Real:
    return x / (1 / wt(p, q))

def square(k: Nat, l1: Nat, l2: Nat) -> Real:
    return sum(0 if 0 < p and 0 < q and (on(size, trial(dual, k, l1), p, q) != 1 or on(size, trial(0, k, l2), p, q) != 1) else
        weigh(p, q, zdot(p, q, tamp(dual, k, l1, p, q, 0), tamp(dual, k, l1, p, q, 1), tamp(0, k, l2, p, q, 0), tamp(0, k, l2, p, q, 1)))
        for p in range(size + 2) for q in range(size + 2))

def folded(k: Nat, l1: Nat, l2: Nat) -> Real:
    return square(k, l1, l2) if dual != 0 or l1 == l2 else 2 * square(k, l1, l2) if l1 < l2 else 0

def against(side: Nat, k: Nat, l: Nat, p: Nat, q: Nat, f: Real, g: Real) -> Real:
    return 0 if f == 0 and g == 0 else wt(p, q) * dot(tamp(side, k, l, p, q, 0), tamp(side, k, l, p, q, 1), f, g)

def cross(s1: Nat, s2: Nat, k1: Nat, k2: Nat, l1: Nat, l2: Nat) -> Real:
    return sum(0 if kind(p, q) != 2 or (0 < p and 0 < q and on(size, trial(s1, k1, l1), p, q) != 1) else
        against(s1, k1, l1, p, q, ham(s2, k2, l2, p, q, 0), ham(s2, k2, l2, p, q, 1)) for p in range(size + 2) for q in range(size + 2))

# The terms of the Rayleigh quotient's defect with lam ** (k1 + k2). The two large ones are summed by parts into squares.
@table(words, words, 2, 3)
def gram(l1: Nat, l2: Nat, k1: Nat, k2: Nat) -> Real:
    return (td * folded(0, l1, l2) if k1 == 0 and k2 == 0 else
        cross(0, dual, 1, 1, l1, l2) - td * folded(1, l1, l2) if k1 == 0 and k2 == 2 else cross(dual, 0, k1, k2, l1, l2))

defect = abs(show(sum(slot(k1 + k2, 2 * words + u - 2 - l1 - l2, 2 * words, m) * part(u, 2 * words - 2 - l1 - l2, gram(l1, l2, k1, k2))
    for m in range(2 * words + 1) for l1 in range(words) for l2 in range(words) for k1 in range(2) for k2 in range(3) for u in range(2)) / (1.5 * td)))

def margin(d: Real) -> Real:
    return d * ((abs(kinetic) - defect) / abs(lam)) - (defect
        + ((real(size) + 2) ** 2 * eps + d * (mass * vnorm)) * (cmax * (eps + d * (vnorm * (4 * mass)))))

assert 0 < margin(delta) and 0 < margin(eta) and 0 <= cmax
```

The certificate's arrays, by value or by size: extent: 4976 × 6; base: 4976 × 6; layout: 1244; fix: 5 × 3620850; steps = [2, 14, 2]; node: 3 × 15; bnd: 3 × 14; stiff: 3 × 14; which: 3 × 14 × 2; corenumber = [[0, 0, 1], [0, 0, 0], [0, 2, 0]]; sitenumber: 12 × 12; testvalue: 52 × 132.

The calls to `show` printed:

```text
[0.8284815895673592553072906 +/- 2.15e-26]
[0.4342314438154479884125186 +/- 2.83e-26]
[-3.717705374002908189775623e-22079 +/- 3.22e-22104]
```

## Proof

Comments that start with `-->` or `/->` are Lean's own output: what is new in the first goal and its hypotheses before the next tactic, apart from very long entries. In them, … is a subterm that hasn't changed since that goal or hypothesis was last shown.

```lean
/-! ## The equations in momentum space, and the transfer of zero modes between quasimomenta -/
noncomputable section
namespace TBG
open Filter Topology ComplexConjugate

abbrev G := ℤ × ℤ
def om : ℂ := ⟨-1 / 2, √3 / 2⟩
lemma s3 : √3 * √3 = (3 : ℝ) := Real.mul_self_sqrt (by norm_num)
lemma om_sq : om ^ 2 = -1 - om := by
  apply Complex.ext <;> simp [om, pow_two] <;> nlinarith [s3]
lemma om_cube : om ^ 3 = 1 := by linear_combination (om - 1) * om_sq
lemma om_conj : conj om = -1 - om := by
  apply Complex.ext <;> simp [om]; norm_num
@[simp] lemma om_norm : ‖om‖ = 1 := Complex.norm_eq_one_of_pow_eq_one om_cube (by norm_num)
lemma om_ne : om ≠ 0 := fun h => by simpa [h] using om_cube

def zz (n : G) : ℂ := n.1 + n.2 * (1 + om)
lemma zz_add (n m : G) : zz (n + m) = zz n + zz m := by simp [zz]; /-> ⊢ ↑n.1 + ↑m.1 + (↑n.2 + ↑m.2) * (1 + om) = ↑n.1 + ↑n.2 * (1 + om) + (↑m.1 + ↑m.2 * (1 + om)) -/ ring
lemma zz_sub (n m : G) : zz (n - m) = zz n - zz m := by simp [zz]; /-> ⊢ ↑n.1 - ↑m.1 + (↑n.2 - ↑m.2) * (1 + om) = ↑n.1 + ↑n.2 * (1 + om) - (↑m.1 + ↑m.2 * (1 + om)) -/ ring
lemma zz_neg (n : G) : zz (-n) = -zz n := by simp [zz]; /-> ⊢ -↑n.1 + -(↑n.2 * (1 + om)) = -(↑n.2 * (1 + om)) + -↑n.1 -/ ring
lemma zz_re (n : G) : (zz n).re = n.1 + n.2 / 2 := by simp [zz, om]; /-> ⊢ ↑n.2 * (1 + -1 / 2) = ↑n.2 / 2 -/ ring
lemma zz_im (n : G) : (zz n).im = n.2 * (√3 / 2) := by simp [zz, om]
lemma zz_sq (n : G) : ‖zz n‖ ^ 2 = (n.1 : ℝ) ^ 2 + n.1 * n.2 + (n.2 : ℝ) ^ 2 := by
  rw [Complex.sq_norm, Complex.normSq_apply, zz_re, zz_im]
  --> ⊢ (↑n.1 + ↑n.2 / 2) * (↑n.1 + ↑n.2 / 2) + ↑n.2 * (√3 / 2) * (↑n.2 * (√3 / 2)) = ↑n.1 ^ 2 + ↑n.1 * ↑n.2 + ↑n.2 ^ 2
  linear_combination ((n.2 : ℝ) ^ 2 / 4) * s3
lemma zz_real {n : G} {r : ℝ} (h : zz n = r) : n.2 = 0 ∧ (n.1 : ℝ) = r := by
  have h2 : n.2 = 0 := by simpa [zz_im] using congrArg Complex.im h
  exact ⟨h2, by simpa [zz_re, h2] using congrArg Complex.re h⟩
lemma zz_eq_zero {n : G} (h : zz n = 0) : n = 0 := by
  have := zz_real (r := 0) (by simpa using h)
  --> this : n.2 = 0 ∧ ↑n.1 = 0
  exact Prod.ext (by simpa using this.2) this.1
lemma zz_inj {n m : G} (h : zz n = zz m) : n = m :=
  sub_eq_zero.1 (zz_eq_zero (by rw [zz_sub, h, sub_self]))

def off : Fin 6 → G := ![(-1, 0), (1, -1), (0, 1), (2, 0), (-2, 2), (0, -2)]
def cf : Fin 6 → ℂ := ![1, om, om ^ 2, overtone, overtone * om, overtone * om ^ 2]

def Bdd (x : G → ℂ) : Prop := ∃ M, ∀ n, ‖x n‖ ≤ M
lemma Bdd.add {x y} (hx : Bdd x) (hy : Bdd y) : Bdd fun n => x n + y n :=
  let ⟨a, ha⟩ := hx; let ⟨b, hb⟩ := hy; ⟨a + b, fun n => norm_add_le_of_le (ha n) (hb n)⟩
lemma Bdd.sub {x y} (hx : Bdd x) (hy : Bdd y) : Bdd fun n => x n - y n :=
  let ⟨a, ha⟩ := hx; let ⟨b, hb⟩ := hy; ⟨a + b, fun n => norm_sub_le_of_le (ha n) (hb n)⟩
lemma Bdd.mul {x} (hx : Bdd x) (c : ℂ) : Bdd fun n => c * x n :=
  let ⟨a, ha⟩ := hx; ⟨‖c‖ * a, fun n => norm_mul_le_of_le le_rfl (ha n)⟩
lemma Bdd.comp {x} (hx : Bdd x) (f : G → G) : Bdd fun n => x (f n) :=
  let ⟨a, ha⟩ := hx; ⟨a, fun _ => ha _⟩
lemma Bdd.cj {x} (hx : Bdd x) : Bdd fun n => conj (x n) := by simpa [Bdd] using hx

/-- The Fourier coefficients of a zero mode. -/
structure Sol (α k : ℂ) (ψ φ : G → ℂ) : Prop where
  b1 : Bdd ψ
  b2 : Bdd φ
  e1 : ∀ n, (k + zz n) * ψ n = α * ∑ e, cf e * φ (n + -off e)
  e2 : ∀ n, (k + zz n) * φ n = -α * ∑ e, cf e * ψ (n + off e)

def Dec (p : ℕ) (x : G → ℂ) : Prop := ∃ M, ∀ n, (1 + ‖zz n‖) ^ p * ‖x n‖ ≤ M
def Rapid (x : G → ℂ) : Prop := ∀ p : ℕ, Summable fun n => (1 + ‖zz n‖) ^ p * ‖x n‖

lemma dec_step {p x y} {k β : ℂ} {o : Fin 6 → G} (hx : Dec p x) (hy : Dec p y)
    (h : ∀ n, (k + zz n) * x n = β * ∑ e, cf e * y (n + o e)) : Dec (p + 1) x := by
  obtain ⟨a, ha⟩ := hx; obtain ⟨b, hb⟩ := hy
  --> a : ℝ;  ha : ∀ (n : G), (1 + ‖zz n‖) ^ p * ‖x n‖ ≤ a;  b : ℝ
  --> hb : ∀ (n : G), (1 + ‖zz n‖) ^ p * ‖y n‖ ≤ b
  refine ⟨(1 + ‖k‖) * a + ‖β‖ * ∑ e, ‖cf e‖ * ((1 + ‖zz (o e)‖) ^ p * b), fun n => ?_⟩
  --> n : G
  --> ⊢ (1 + ‖zz n‖) ^ (p + 1) * ‖x n‖ ≤ (1 + ‖k‖) * a + ‖β‖ * ∑ e, ‖cf e‖ * ((1 + ‖zz (o e)‖) ^ p * b)
  have h1 : ‖zz n‖ * ‖x n‖ ≤ ‖β‖ * ∑ e, ‖cf e‖ * ‖y (n + o e)‖ + ‖k‖ * ‖x n‖ := by
    rw [← norm_mul, show zz n * x n = (k + zz n) * x n - k * x n by ring, h]
    --> ⊢ ‖β * ∑ e, cf e * y (n + o e) - k * x n‖ ≤ ‖β‖ * ∑ e, ‖cf e‖ * ‖y (n + o e)‖ + ‖k‖ * ‖x n‖
    exact norm_sub_le_of_le (norm_mul_le_of_le le_rfl (norm_sum_le_of_le _ fun _ _ => norm_mul_le _ _))
      (norm_mul_le _ _)
  have h2 : (1 + ‖zz n‖) ^ p * ∑ e, ‖cf e‖ * ‖y (n + o e)‖ ≤ ∑ e, ‖cf e‖ * ((1 + ‖zz (o e)‖) ^ p * b) := by
    rw [Finset.mul_sum]
    --> ⊢ ∑ i, (1 + ‖zz n‖) ^ p * (‖cf i‖ * ‖y (n + o i)‖) ≤ ∑ e, ‖cf e‖ * ((1 + ‖zz (o e)‖) ^ p * b)
    refine Finset.sum_le_sum fun e _ => ?_
    --> e : Fin 6;  x✝ : e ∈ Finset.univ
    --> ⊢ (1 + ‖zz n‖) ^ p * (‖cf e‖ * ‖y (n + o e)‖) ≤ ‖cf e‖ * ((1 + ‖zz (o e)‖) ^ p * b)
    have : 1 + ‖zz n‖ ≤ (1 + ‖zz (o e)‖) * (1 + ‖zz (n + o e)‖) := by
      have := norm_sub_le (zz (n + o e)) (zz (o e))
      --> this : ‖zz (n + o e) - zz (o e)‖ ≤ ‖zz (n + o e)‖ + ‖zz (o e)‖
      rw [← zz_sub, add_sub_cancel_right] at this
      --> this : ‖zz n‖ ≤ ‖zz (n + o e)‖ + ‖zz (o e)‖
      nlinarith [norm_nonneg (zz (o e)), norm_nonneg (zz (n + o e))]
    calc _ ≤ ((1 + ‖zz (o e)‖) * (1 + ‖zz (n + o e)‖)) ^ p * (‖cf e‖ * ‖y (n + o e)‖) := by gcongr
      _ = ‖cf e‖ * ((1 + ‖zz (o e)‖) ^ p * ((1 + ‖zz (n + o e)‖) ^ p * ‖y (n + o e)‖)) := by
        rw [mul_pow]; /-> ⊢ (1 + ‖zz (o e)‖) ^ p * (1 + ‖zz (n + o e)‖) ^ p * (‖cf e‖ * ‖y (n + o e)‖) = … -/ ring
      _ ≤ _ := by gcongr; /-> ⊢ (1 + ‖zz (n + o e)‖) ^ p * ‖y (n + o e)‖ ≤ b -/ exact hb _
  have h3 := mul_le_mul_of_nonneg_left h1 (show 0 ≤ (1 + ‖zz n‖) ^ p by positivity)
  --> h3 : (1 + ‖zz n‖) ^ p * (‖zz n‖ * ‖x n‖) ≤ (1 + ‖zz n‖) ^ p * (‖β‖ * ∑ e, ‖cf e‖ * ‖y (n + o e)‖ + ‖k‖ * ‖x n‖)
  have h4 := mul_le_mul_of_nonneg_left h2 (norm_nonneg β)
  --> h4 : ‖β‖ * ((1 + ‖zz n‖) ^ p * ∑ e, ‖cf e‖ * ‖y (n + o e)‖) ≤ ‖β‖ * ∑ e, ‖cf e‖ * ((1 + ‖zz (o e)‖) ^ p * b)
  have h5 := mul_le_mul_of_nonneg_left (ha n) (show 0 ≤ 1 + ‖k‖ by positivity)
  --> h5 : (1 + ‖k‖) * ((1 + ‖zz n‖) ^ p * ‖x n‖) ≤ (1 + ‖k‖) * a
  rw [pow_succ]; /-> ⊢ (1 + ‖zz n‖) ^ p * (1 + ‖zz n‖) * ‖x n‖ ≤ (1 + ‖k‖) * a + ‖β‖ * ∑ e, ‖cf e‖ * ((1 + ‖zz (o e)‖) ^ p * b) -/ linarith

lemma summable_wt : Summable fun n : G => 1 / (1 + ‖zz n‖) ^ 4 := by
  have h0 : Summable fun n : ℕ => 1 / (1 + (n : ℝ) ^ 2) := by
    rw [← summable_nat_add_iff 1]
    --> ⊢ Summable fun n => 1 / (1 + ↑(n + 1) ^ 2)
    refine .of_nonneg_of_le (fun _ => by positivity) (fun n => ?_)
      ((summable_nat_add_iff 1).2 (Real.summable_one_div_nat_pow.2 one_lt_two))
    --> n : ℕ  ⊢ 1 / (1 + ↑(n + 1) ^ 2) ≤ 1 / ↑(n + 1) ^ 2
    gcongr; /-> ⊢ ↑(n + 1) ^ 2 ≤ 1 + ↑(n + 1) ^ 2 -/ linarith
  have h1 : Summable fun n : ℤ => 1 / (1 + (n : ℝ) ^ 2) :=
    .of_nat_of_neg (by simpa using h0) (by simpa using h0)
  refine .of_nonneg_of_le (fun _ => by positivity) (fun n => ?_)
    ((h1.mul_of_nonneg h1 (fun _ => by positivity) (fun _ => by positivity)).mul_left 4)
  --> n : G  ⊢ 1 / (1 + ‖zz n‖) ^ 4 ≤ 4 * (1 / (1 + ↑n.1 ^ 2) * (1 / (1 + ↑n.2 ^ 2)))
  have := zz_sq n
  --> this : ‖zz n‖ ^ 2 = ↑n.1 ^ 2 + ↑n.1 * ↑n.2 + ↑n.2 ^ 2
  have h := norm_nonneg (zz n)
  --> h : 0 ≤ ‖zz n‖
  have a : 1 + (n.1 : ℝ) ^ 2 ≤ 2 * (1 + ‖zz n‖) ^ 2 := by nlinarith [sq_nonneg ((n.1 : ℝ) + n.2), sq_nonneg (n.2 : ℝ)]
  have b : 1 + (n.2 : ℝ) ^ 2 ≤ 2 * (1 + ‖zz n‖) ^ 2 := by nlinarith [sq_nonneg ((n.1 : ℝ) + n.2), sq_nonneg (n.1 : ℝ)]
  calc _ = 4 * (1 / (2 * (1 + ‖zz n‖) ^ 2) * (1 / (2 * (1 + ‖zz n‖) ^ 2))) := by field_simp; /-> ⊢ 2 ^ 2 = 4 -/ norm_num
    _ ≤ _ := by gcongr

lemma zz_tendsto : Tendsto (fun n => ‖zz n‖) cofinite atTop := by
  refine tendsto_atTop.2 fun b => ?_
  --> b : ℝ  ⊢ ∀ᶠ (a : G) in cofinite, b ≤ ‖zz a‖
  filter_upwards [summable_wt.tendsto_cofinite_zero.eventually
    (gt_mem_nhds (show 0 < 1 / (1 + |b|) ^ 4 by positivity))] with n hn
  --> n : G;  hn : 1 / (1 + ‖zz n‖) ^ 4 < 1 / (1 + |b|) ^ 4  ⊢ b ≤ ‖zz n‖
  by_contra! h
  --> h : ‖zz n‖ < b  ⊢ False
  refine hn.not_ge ?_
  --> ⊢ 1 / (1 + |b|) ^ 4 ≤ 1 / (1 + ‖zz n‖) ^ 4
  gcongr; /-> ⊢ ‖zz n‖ ≤ |b| -/ linarith [le_abs_self b]

lemma inv_tendsto (k : ℂ) : Tendsto (fun n => (k + zz n)⁻¹) cofinite (𝓝 0) := by
  rw [tendsto_zero_iff_norm_tendsto_zero]
  --> ⊢ Tendsto (fun x => ‖(k + zz x)⁻¹‖) cofinite (𝓝 0)
  simp only [norm_inv]
  --> ⊢ Tendsto (fun x => ‖k + zz x‖⁻¹) cofinite (𝓝 0)
  refine tendsto_inv_atTop_zero.comp (tendsto_atTop_mono (fun n => ?_) (tendsto_atTop_add_const_right _ (-‖k‖) zz_tendsto))
  --> n : G  ⊢ ‖zz n‖ + -‖k‖ ≤ ‖k + zz n‖
  have := norm_sub_le (k + zz n) k
  --> this : ‖k + zz n - k‖ ≤ ‖k + zz n‖ + ‖k‖
  simp at this; /-> this : ‖zz n‖ ≤ ‖k + zz n‖ + ‖k‖ -/ linarith

lemma Sol.rapid {α k ψ φ} (h : Sol α k ψ φ) : Rapid ψ ∧ Rapid φ := by
  have h1 : ∀ p, Dec p ψ ∧ Dec p φ := by
    intro p
    --> p : ℕ
    induction p with
    --> ⊢ Dec 0 ψ ∧ Dec 0 φ
    | zero => simpa [Dec, Bdd] using And.intro h.b1 h.b2
    --> ih : Dec p ψ ∧ Dec p φ  ⊢ Dec (p + 1) ψ ∧ Dec (p + 1) φ
    | succ p ih => exact ⟨dec_step ih.1 ih.2 h.e1, dec_step ih.2 ih.1 h.e2⟩
  have h2 : ∀ x, (∀ p, Dec p x) → Rapid x := by
    intro x hx p
    --> x : G → ℂ;  hx : ∀ (p : ℕ), Dec p x;  p : ℕ  ⊢ Summable fun n => (1 + ‖zz n‖) ^ p * ‖x n‖
    obtain ⟨M, hM⟩ := hx (p + 4)
    --> M : ℝ;  hM : ∀ (n : G), (1 + ‖zz n‖) ^ (p + 4) * ‖x n‖ ≤ M
    refine .of_nonneg_of_le (fun _ => by positivity) (fun n => ?_) (summable_wt.mul_left M)
    --> n : G  ⊢ (1 + ‖zz n‖) ^ p * ‖x n‖ ≤ M * (1 / (1 + ‖zz n‖) ^ 4)
    rw [mul_one_div, le_div_iff₀ (by positivity)]
    --> ⊢ (1 + ‖zz n‖) ^ p * ‖x n‖ * (1 + ‖zz n‖) ^ 4 ≤ M
    have := hM n
    --> this : (1 + ‖zz n‖) ^ (p + 4) * ‖x n‖ ≤ M
    rw [pow_add] at this; /-> this : (1 + ‖zz n‖) ^ p * (1 + ‖zz n‖) ^ 4 * ‖x n‖ ≤ M -/ linarith
  exact ⟨h2 _ fun p => (h1 p).1, h2 _ fun p => (h1 p).2⟩

lemma Rapid.summable {x} (h : Rapid x) : Summable x := .of_norm (by simpa using h 0)

lemma Sol.zero {α k ψ φ} (h : Sol α k ψ φ) (hα : α ≠ 0) (h0 : ∀ n, ψ n = 0) (n) : φ n = 0 := by
  by_contra hn
  --> hn : ¬φ n = 0  ⊢ False
  have h1 : ∀ m, φ m ≠ 0 → k + zz m = 0 := fun m hm => by simpa [h0, hm] using h.e2 m
  have h2 := h.e1 (n + off 0)
  --> h2 : (k + zz (n + off 0)) * ψ (n + off 0) = α * ∑ e, cf e * φ (n + off 0 + -off e)
  rw [Finset.sum_eq_single 0] at h2
  --> h2 : (k + zz (n + off 0)) * ψ (n + off 0) = α * (cf 0 * φ (n + off 0 + -off 0))
  · simp [h0, hα, cf, hn] at h2
  --> ⊢ ∀ b ∈ Finset.univ, b ≠ 0 → cf b * φ (n + off 0 + -off b) = 0
  · intro e _ he
    --> e : Fin 6;  a✝ : e ∈ Finset.univ;  he : e ≠ 0  ⊢ cf e * φ (n + off 0 + -off e) = 0
    refine mul_eq_zero_of_right _ (by_contra fun hm => he ?_)
    --> hm : ¬φ (n + off 0 + -off e) = 0  ⊢ e = 0
    have := zz_inj (add_left_cancel ((h1 _ hm).trans (h1 _ hn).symm))
    --> this : n + off 0 + -off e = n
    rw [add_assoc, add_eq_left] at this
    --> this : off 0 + -off e = 0
    exact (by decide : ∀ e, off 0 + -off e = 0 → e = 0) e this
  --> ⊢ 0 ∉ Finset.univ → cf 0 * φ (n + off 0 + -off 0) = 0
  · simp

lemma Sol.shift {α k ψ φ} (h : Sol α k ψ φ) (m : G) :
    Sol α (k + zz m) (fun n => ψ (m + n)) (fun n => φ (m + n)) :=
  ⟨h.b1.comp _, h.b2.comp _, fun n => by simpa only [zz_add, add_assoc] using h.e1 (m + n),
    fun n => by simpa only [zz_add, add_assoc] using h.e2 (m + n)⟩

def cv (a x : G → ℂ) (m : G) : ℂ := ∑' n, a n * x (m - n)

lemma summable_bdd {a x : G → ℂ} (ha : Summable a) (hx : Bdd x) : Summable fun n => a n * x n :=
  let ⟨M, h⟩ := hx; .of_norm_bounded (ha.norm.mul_right M) fun n => norm_mul_le_of_le le_rfl (h n)
lemma cv_hasSum {a x} (ha : Summable a) (hx : Bdd x) (m) : HasSum (fun n => a n * x (m - n)) (cv a x m) :=
  (summable_bdd ha (hx.comp _)).hasSum
lemma cv_bdd {a x} (ha : Summable a) (hx : Bdd x) : Bdd (cv a x) :=
  let ⟨M, h⟩ := hx
  ⟨_, fun _ => tsum_of_norm_bounded (ha.norm.mul_right M).hasSum fun _ => norm_mul_le_of_le le_rfl (h _)⟩
lemma cv_comm (a x) : cv a x = cv x a := by
  funext m
  --> m : G  ⊢ cv a x m = cv x a m
  rw [cv, ← (Equiv.subLeft m).tsum_eq]; /-> ⊢ ∑' (c : G), a ((Equiv.subLeft m) c) * x (m - (Equiv.subLeft m) c) = cv x a m -/ simp [cv, mul_comm]

lemma cv_eq {a a' x y : G → ℂ} {k K β : ℂ} {o : Fin 6 → G} (ha : Summable a) (ha' : Summable a')
    (hx : Bdd x) (hy : Bdd y) (h : ∀ n, (k + zz n) * x n = β * ∑ e, cf e * y (n + o e))
    (h' : ∀ n, a' n = (K - k + zz n) * a n) (m) :
    (K + zz m) * cv a x m = cv a' x m + β * ∑ e, cf e * cv a y (m + o e) := by
  refine ((cv_hasSum ha hx m).mul_left _).unique (((cv_hasSum ha' hx m).add
    ((hasSum_sum fun e _ => (cv_hasSum ha hy (m + o e)).mul_left (cf e)).mul_left β)).congr_fun fun n => ?_)
  --> n : G  ⊢ (K + zz m) * (a n * x (m - n)) = a' n * x (m - n) + β * ∑ i, cf i * (a n * y (m + o i - n))
  have := h (m - n)
  --> this : (k + zz (m - n)) * x (m - n) = β * ∑ e, cf e * y (m - n + o e)
  simp only [zz_sub, sub_add_eq_add_sub, Fin.sum_univ_six, h'] at this ⊢
  --> this : (k + (zz m - zz n)) * x (m - n) = β * (cf 0 * y (m + o 0 - n) + cf 1 * y (m + o 1 - n) + cf 2 * y (m + o 2 - n) + cf 3 * y (m + o 3 - n) + cf 4 * y (m + o 4 - n) + cf 5 * y (m + o 5 - n))
  --> ⊢ (K + zz m) * (a n * x (m - n)) = (K + zz n - k) * a n * x (m - n) + β * (cf 0 * (a n * y (m + o 0 - n)) + cf 1 * (a n * y (m + o 1 - n)) + cf 2 * (a n * y (m + o 2 - n)) + cf 3 * (a n * y (m + o 3 - n)) + cf 4 * (a n * y (m + o 4 - n)) + cf 5 * (a n * y (m + o 5 - n)))
  linear_combination a n * this

lemma wronskian {α k1 k2 ψ1 φ1 ψ2 φ2} (h1 : Sol α k1 ψ1 φ1) (h2 : Sol α k2 ψ2 φ2) (m)
    (hm : k1 + k2 + zz m ≠ 0) : cv ψ1 φ2 m = cv ψ2 φ1 m := by
  have key : ∀ {k1 k2 ψ1 φ1 ψ2 φ2}, Sol α k1 ψ1 φ1 → Sol α k2 ψ2 φ2 → (k1 + k2 + zz m) * cv ψ1 φ2 m =
      α * ∑ e, cf e * cv φ2 φ1 (m + -off e) + -α * ∑ e, cf e * cv ψ1 ψ2 (m + off e) := by
    intro k1 k2 ψ1 φ1 ψ2 φ2 h1 h2
    --> h1✝ : Sol α k1✝ ψ1✝ φ1✝;  h2✝ : Sol α k2✝ ψ2✝ φ2✝;  hm : k1✝ + k2✝ + zz m ≠ 0
    rw [cv_eq (a' := fun n => α * ∑ e, cf e * φ1 (n + -off e)) h1.rapid.1.summable
      ((summable_sum fun e _ => (h1.rapid.2.summable.comp_injective (add_left_injective _)).mul_left _).mul_left _)
      h2.b2 h2.b1 h2.e2 (fun n => by rw [← h1.e1]; ring), cv_comm]
    --> ⊢ cv φ2 (fun n => α * ∑ e, cf e * φ1 (n + -off e)) m + … = α * ∑ e, cf e * cv φ2 φ1 (m + -off e) + -α * ∑ e, cf e * cv ψ1 ψ2 (m + off e)
    congr 1
    --> ⊢ cv φ2 (fun n => α * ∑ e, cf e * φ1 (n + -off e)) m = α * ∑ e, cf e * cv φ2 φ1 (m + -off e)
    refine (((hasSum_sum fun e _ => (cv_hasSum h2.rapid.2.summable h1.b2 (m + -off e)).mul_left (cf e)).mul_left
      α).congr_fun fun n => ?_).tsum_eq
    --> n : G
    --> ⊢ φ2 n * (fun n => α * ∑ e, cf e * φ1 (n + -off e)) (m - n) = α * ∑ i, cf i * (φ2 n * φ1 (m + -off i - n))
    simp only [sub_add_eq_add_sub, Fin.sum_univ_six]; ring
  apply mul_left_cancel₀ hm
  --> ⊢ (k1 + k2 + zz m) * cv ψ1 φ2 m = (k1 + k2 + zz m) * cv ψ2 φ1 m
  rw [key h1 h2, add_comm k1, key h2 h1, cv_comm φ1, cv_comm ψ1]

/-- A summable family whose moments all vanish has no atom at any isolated nonzero point. -/
lemma moments {ι : Type} {c ζ : ι → ℂ} (hζ : Tendsto ζ cofinite (𝓝 0)) {j : ι} (hj : ζ j ≠ 0)
    (h : ∀ p : ℕ, HasSum (fun i => c i * ζ i ^ p) 0) (hd : ∀ i, i ≠ j → c i ≠ 0 → ζ i ≠ ζ j) : c j = 0 := by
  classical
  have key : ∀ S : Finset ι, (∀ i ∈ S, ζ i ≠ ζ j) → ∀ c : ι → ℂ, (∀ p : ℕ, HasSum (fun i => c i * ζ i ^ p) 0) →
      (∀ i, i ∉ S → i ≠ j → c i ≠ 0 → ‖ζ i‖ < ‖ζ j‖) → c j = 0 := by
    intro S
    --> S : Finset ι
    induction S using Finset.induction_on with
    | empty =>
      --> ⊢ (∀ i ∈ ∅, ζ i ≠ ζ j) → ∀ (c : ι → ℂ), … → (∀ i ∉ ∅, i ≠ j → c i ≠ 0 → ‖ζ i‖ < ‖ζ j‖) → c j = 0
      intro _ c h hs
      --> h✝ : ∀ (p : ℕ), HasSum (fun i => c✝ i * ζ i ^ p) 0;  hd : ∀ (i : ι), i ≠ j → c✝ i ≠ 0 → ζ i ≠ ζ j
      --> a✝ : ∀ i ∈ ∅, ζ i ≠ ζ j;  hs : ∀ i ∉ ∅, i ≠ j → c i ≠ 0 → ‖ζ i‖ < ‖ζ j‖
      have hl : ∀ i, i ≠ j → c i ≠ 0 → ‖ζ i / ζ j‖ < 1 := fun i a b => by
        --> i : ι;  a : i ≠ j;  b : c i ≠ 0  ⊢ ‖ζ i / ζ j‖ < 1
        rw [norm_div, div_lt_one (norm_pos_iff.2 hj)]; /-> ⊢ ‖ζ i‖ < ‖ζ j‖ -/ exact hs i (by simp) a b
      have := tendsto_tsum_of_dominated_convergence (𝓕 := atTop) (f := fun (p : ℕ) i => c i * (ζ i / ζ j) ^ p)
        (g := fun i => if i = j then c j else 0) (bound := fun i => ‖c i‖) (by simpa using (h 0).summable.norm)
        (fun i => by
          --> i : ι  ⊢ Tendsto (fun x => c i * (ζ i / ζ j) ^ x) atTop (𝓝 (if i = j then c j else 0))
          by_cases a : i = j
          --> a : i = j
          · simp [a, hj]
          --> a : ¬i = j
          by_cases b : c i = 0
          --> b : c i = 0
          · simp [a, b]
          --> b : ¬c i = 0
          simpa [a] using (tendsto_pow_atTop_nhds_zero_of_norm_lt_one (hl i a b)).const_mul (c i))
        (.of_forall fun p i => by
          --> p : ℕ;  i : ι  ⊢ ‖c i * (ζ i / ζ j) ^ p‖ ≤ ‖c i‖
          by_cases a : i = j
          --> a : i = j
          · simp [a, hj]
          --> a : ¬i = j
          by_cases b : c i = 0
          --> b : c i = 0
          · simp [b]
          --> b : ¬c i = 0
          rw [norm_mul, norm_pow]
          --> ⊢ ‖c i‖ * ‖ζ i / ζ j‖ ^ p ≤ ‖c i‖
          exact mul_le_of_le_one_right (norm_nonneg _) (pow_le_one₀ (norm_nonneg _) (hl i a b).le))
      --> this : Tendsto (fun x => ∑' (k : ι), c k * (ζ k / ζ j) ^ x) atTop (𝓝 (∑' (k : ι), if k = j then c j else 0))
      simp only [div_pow, ← mul_div_assoc, tsum_div_const, (h _).tsum_eq] at this
      --> this : Tendsto (fun x => 0 / ζ j ^ x) atTop (𝓝 (∑' (k : ι), if k = j then c j else 0))
      symm; /-> ⊢ 0 = c j -/ simpa using this
    | insert a S _ ih =>
      --> a : ι;  a✝ : a ∉ S
      --> ih : (∀ i ∈ S, ζ i ≠ ζ j) → ∀ (c : ι → ℂ), (∀ (p : ℕ), HasSum (fun i => c i * ζ i ^ p) 0) → (∀ i ∉ S, i ≠ j → c i ≠ 0 → ‖ζ i‖ < ‖ζ j‖) → c j = 0
      --> ⊢ (∀ i ∈ insert a S, ζ i ≠ ζ j) → ∀ (c : ι → ℂ), … → (∀ i ∉ insert a S, i ≠ j → c i ≠ 0 → ‖ζ i‖ < ‖ζ j‖) → c j = 0
      intro hS c h hs
      --> h✝ : ∀ (p : ℕ), HasSum (fun i => c✝ i * ζ i ^ p) 0;  hd : ∀ (i : ι), i ≠ j → c✝ i ≠ 0 → ζ i ≠ ζ j
      --> hS : ∀ i ∈ insert a S, ζ i ≠ ζ j;  hs : ∀ i ∉ insert a S, i ≠ j → c i ≠ 0 → ‖ζ i‖ < ‖ζ j‖
      have := ih (fun i hi => hS i (by simp [hi])) (fun i => c i * (ζ i - ζ a))
        (fun p => by
          --> p : ℕ  ⊢ HasSum (fun i => c i * (ζ i - ζ a) * ζ i ^ p) 0
          have := (h (p + 1)).sub ((h p).mul_left (ζ a))
          --> this : HasSum (fun b => c b * ζ b ^ (p + 1) - ζ a * (c b * ζ b ^ p)) (0 - ζ a * 0)
          rw [mul_zero, sub_zero] at this
          --> this : HasSum (fun b => c b * ζ b ^ (p + 1) - ζ a * (c b * ζ b ^ p)) 0
          exact this.congr_fun fun i => by ring)
        (fun i h1 h2 h3 => hs i (by rw [Finset.mem_insert]; rintro (rfl | h); simp at h3; exact h1 h) h2 (left_ne_zero_of_mul h3))
      --> this : c j * (ζ j - ζ a) = 0
      exact (mul_eq_zero.1 this).resolve_right (sub_ne_zero.2 (hS a (by simp)).symm)
  have hf := eventually_cofinite.1 ((tendsto_zero_iff_norm_tendsto_zero.1 hζ).eventually (gt_mem_nhds (norm_pos_iff.2 hj)))
  --> hf : {x | ¬‖ζ x‖ < ‖ζ j‖}.Finite
  refine key (hf.toFinset.filter fun i => ζ i ≠ ζ j) (by simp) c h fun i h1 h2 h3 => ?_
  --> i : ι;  h1 : i ∉ {i ∈ hf.toFinset | ζ i ≠ ζ j};  h2 : i ≠ j;  h3 : c i ≠ 0  ⊢ ‖ζ i‖ < ‖ζ j‖
  simpa [hd i h2 h3] using h1

/-- Two independent zero modes that are pointwise parallel give one at any other quasimomentum. -/
lemma transfer {α k1 k2 k ψ1 φ1 ψ2 φ2} (hα : α ≠ 0) (h1 : Sol α k1 ψ1 φ1) (h2 : Sol α k2 ψ2 φ2)
    (hW : ∀ m, cv ψ1 φ2 m = cv ψ2 φ1 m) {n1 n2} (hn1 : ψ1 n1 ≠ 0) (hn2 : ψ2 n2 ≠ 0)
    (hk1 : ∀ n, k - k1 + zz n ≠ 0) (hk2 : ∀ n, k - k2 + zz n ≠ 0)
    (hd : ∀ n, ψ1 n ≠ 0 → k1 + zz n ≠ k2 + zz n2) :
    ∃ ψ φ, Sol α k ψ φ ∧ ∃ m n, ψ m ≠ 0 ∧ ψ1 n ≠ 0 ∧ ψ2 (m - n) ≠ 0 := by
  by_contra! hno
  --> hno : ∀ (ψ φ : G → ℂ), Sol α k ψ φ → ∀ (m n : G), ψ m ≠ 0 → ψ1 n ≠ 0 → ψ2 (m - n) = 0  ⊢ False
  have hs : ∀ (x : G → ℂ) (κ : ℂ), Summable x → ∀ p : ℕ, Summable fun n => x n * (κ + zz n)⁻¹ ^ p := by
    intro x κ hx p
    --> x : G → ℂ;  κ : ℂ;  hx : Summable x;  p : ℕ
    obtain ⟨M, hM⟩ := ((inv_tendsto κ).pow p).norm.bddAbove_range_of_cofinite
    --> M : ℝ;  hM : M ∈ upperBounds (Set.range fun x => ‖(κ + zz x)⁻¹ ^ p‖)
    exact summable_bdd hx ⟨M, fun n => hM ⟨n, rfl⟩⟩
  let a := fun (p : ℕ) n => ψ2 n * (k - k1 + zz n)⁻¹ ^ p
  let b := fun (p : ℕ) n => ψ1 n * (k - k2 + zz n)⁻¹ ^ p
  have sa : ∀ p, Summable (a p) := hs _ _ h2.rapid.1.summable
  have sb : ∀ p, Summable (b p) := hs _ _ h1.rapid.1.summable
  have ea : ∀ p n, a p n = (k - k1 + zz n) * a (p + 1) n := fun p n => by
    --> p : ℕ;  n : G  ⊢ a p n = (k - k1 + zz n) * a (p + 1) n
    have := hk1 n; simp only [a, pow_succ]; /-> this : k - k1 + zz n ≠ 0  ⊢ ψ2 n * (k - k1 + zz n)⁻¹ ^ p = (k - k1 + zz n) * (ψ2 n * ((k - k1 + zz n)⁻¹ ^ p * (k - k1 + zz n)⁻¹)) -/ field_simp
  have eb : ∀ p n, b p n = (k - k2 + zz n) * b (p + 1) n := fun p n => by
    --> p : ℕ;  n : G  ⊢ b p n = (k - k2 + zz n) * b (p + 1) n
    have := hk2 n; simp only [b, pow_succ]; /-> this : k - k2 + zz n ≠ 0  ⊢ ψ1 n * (k - k2 + zz n)⁻¹ ^ p = (k - k2 + zz n) * (ψ1 n * ((k - k2 + zz n)⁻¹ ^ p * (k - k2 + zz n)⁻¹)) -/ field_simp
  have key : ∀ p, (∀ m, cv (a p) ψ1 m - cv (b p) ψ2 m = 0) ∧ ∀ m, cv (a p) φ1 m - cv (b p) φ2 m = 0 := by
    intro p
    --> p : ℕ
    induction p with
    | zero =>
      --> ⊢ (∀ (m : G), cv (a 0) ψ1 m - cv (b 0) ψ2 m = 0) ∧ ∀ (m : G), cv (a 0) φ1 m - cv (b 0) φ2 m = 0
      simp only [a, b, pow_zero, mul_one]
      --> ⊢ (∀ (m : G), cv (fun n => ψ2 n) ψ1 m - cv (fun n => ψ1 n) ψ2 m = 0) ∧ ∀ (m : G), cv (fun n => ψ2 n) φ1 m - cv (fun n => ψ1 n) φ2 m = 0
      exact ⟨fun m => by rw [cv_comm, sub_self], fun m => sub_eq_zero.2 (hW m).symm⟩
    | succ p ih =>
      --> ih : (∀ (m : G), cv (a p) ψ1 m - cv (b p) ψ2 m = 0) ∧ ∀ (m : G), cv (a p) φ1 m - cv (b p) φ2 m = 0
      --> ⊢ (∀ (m : G), cv (a (p + 1)) ψ1 m - cv (b (p + 1)) ψ2 m = 0) ∧ ∀ (m : G), cv (a (p + 1)) φ1 m - cv (b (p + 1)) φ2 m = 0
      have S : Sol α k (fun m => cv (a (p + 1)) ψ1 m - cv (b (p + 1)) ψ2 m)
          (fun m => cv (a (p + 1)) φ1 m - cv (b (p + 1)) φ2 m) := by
        refine ⟨(cv_bdd (sa _) h1.b1).sub (cv_bdd (sb _) h2.b1), (cv_bdd (sa _) h1.b2).sub (cv_bdd (sb _) h2.b2),
          fun m => ?_, fun m => ?_⟩ <;> simp only [mul_sub, Finset.sum_sub_distrib]
        --> m : G
        --> ⊢ (k + zz m) * cv (a (p + 1)) ψ1 m - (k + zz m) * cv (b (p + 1)) ψ2 m = α * ∑ x, cf x * cv (a (p + 1)) φ1 (m + -off x) - α * ∑ x, cf x * cv (b (p + 1)) φ2 (m + -off x)
        · linear_combination cv_eq (sa _) (sa _) h1.b1 h1.b2 h1.e1 (ea p) m -
            cv_eq (sb _) (sb _) h2.b1 h2.b2 h2.e1 (eb p) m + ih.1 m
        --> m : G
        --> ⊢ (k + zz m) * cv (a (p + 1)) φ1 m - (k + zz m) * cv (b (p + 1)) φ2 m = -α * ∑ x, cf x * cv (a (p + 1)) ψ1 (m + off x) - -α * ∑ x, cf x * cv (b (p + 1)) ψ2 (m + off x)
        · linear_combination cv_eq (sa _) (sa _) h1.b2 h1.b1 h1.e2 (ea p) m -
            cv_eq (sb _) (sb _) h2.b2 h2.b1 h2.e2 (eb p) m + ih.2 m
      have Z : ∀ m, cv (a (p + 1)) ψ1 m - cv (b (p + 1)) ψ2 m = 0 := by
        intro m
        --> m : G
        by_contra hm
        --> hm : ¬cv (a (p + 1)) ψ1 m - cv (b (p + 1)) ψ2 m = 0  ⊢ False
        have z : ∀ n, ψ1 n = 0 ∨ ψ2 (m - n) = 0 := fun n => or_iff_not_imp_left.2 (hno _ _ S m n hm)
        apply hm
        --> ⊢ cv (a (p + 1)) ψ1 m - cv (b (p + 1)) ψ2 m = 0
        rw [cv_comm, sub_eq_zero]
        --> ⊢ cv ψ1 (a (p + 1)) m = cv (b (p + 1)) ψ2 m
        refine tsum_congr fun n => ?_
        --> n : G  ⊢ ψ1 n * a (p + 1) (m - n) = b (p + 1) n * ψ2 (m - n)
        rcases z n with h | h <;> simp [a, b, h]
      exact ⟨Z, S.zero hα Z⟩
  refine mul_ne_zero hn2 (show ψ1 (n1 + n2 - n2) ≠ 0 by simpa using hn1) (moments (ι := G ⊕ G) (j := .inl n2)
    (c := Sum.elim (fun n => ψ2 n * ψ1 (n1 + n2 - n)) (fun n => -(ψ1 n * ψ2 (n1 + n2 - n))))
    (ζ := Sum.elim (fun n => (k - k1 + zz n)⁻¹) (fun n => (k - k2 + zz n)⁻¹)) ?_ (inv_ne_zero (hk1 _)) ?_ ?_)
  --> ⊢ Tendsto (Sum.elim (fun n => (k - k1 + zz n)⁻¹) fun n => (k - k2 + zz n)⁻¹) cofinite (𝓝 0)
  · intro s hs
    --> s : Set ℂ;  hs : s ∈ 𝓝 0
    --> ⊢ s ∈ map (Sum.elim (fun n => (k - k1 + zz n)⁻¹) fun n => (k - k2 + zz n)⁻¹) cofinite
    rw [mem_map, mem_cofinite, ← Set.finite_preimage_inl_and_inr]
    --> ⊢ (Sum.inl ⁻¹' (… ⁻¹' s)ᶜ).Finite ∧ (Sum.inr ⁻¹' ((Sum.elim (fun n => (k - k1 + zz n)⁻¹) fun n => (k - k2 + zz n)⁻¹) ⁻¹' s)ᶜ).Finite
    exact ⟨inv_tendsto _ hs, inv_tendsto _ hs⟩
  --> ⊢ ∀ (p : ℕ), HasSum (fun i => Sum.elim (fun n => ψ2 n * ψ1 (n1 + n2 - n)) (fun n => -(ψ1 n * ψ2 (n1 + n2 - n))) i * Sum.elim (fun n => (k - k1 + zz n)⁻¹) (fun n => (k - k2 + zz n)⁻¹) i ^ p) 0
  · intro p
    --> p : ℕ
    rw [← (key p).1 (n1 + n2), sub_eq_add_neg (cv _ _ _)]
    --> ⊢ HasSum … (cv (a p) ψ1 (n1 + n2) + -cv (b p) ψ2 (n1 + n2))
    refine HasSum.sum ((cv_hasSum (sa p) h1.b1 _).congr_fun fun n => ?_) ((cv_hasSum (sb p) h2.b1 _).neg.congr_fun fun n => ?_)
    --> n : G  ⊢ (… ∘ Sum.inl) n = a p n * ψ1 (n1 + n2 - n)
    · simp only [Function.comp, Sum.elim_inl, a]; /-> ⊢ ψ2 n * ψ1 (n1 + n2 - n) * (k - k1 + zz n)⁻¹ ^ p = ψ2 n * (k - k1 + zz n)⁻¹ ^ p * ψ1 (n1 + n2 - n) -/ ring
    --> n : G  ⊢ (… ∘ Sum.inr) n = -(b p n * ψ2 (n1 + n2 - n))
    · simp only [Function.comp, Sum.elim_inr, b]; /-> ⊢ -(ψ1 n * ψ2 (n1 + n2 - n)) * (k - k2 + zz n)⁻¹ ^ p = -(ψ1 n * (k - k2 + zz n)⁻¹ ^ p * ψ2 (n1 + n2 - n)) -/ ring
  --> ⊢ ∀ (i : G ⊕ G), i ≠ Sum.inl n2 → Sum.elim (fun n => ψ2 n * ψ1 (n1 + n2 - n)) (fun n => -(ψ1 n * ψ2 (n1 + n2 - n))) i ≠ 0 → Sum.elim (fun n => (k - k1 + zz n)⁻¹) (fun n => (k - k2 + zz n)⁻¹) i ≠ Sum.elim (fun n => (k - k1 + zz n)⁻¹) (fun n => (k - k2 + zz n)⁻¹) (Sum.inl n2)
  · rintro (n | n) hne hc h <;> simp only [Sum.elim_inl, Sum.elim_inr, inv_inj] at h hc
    --> n : G;  hne : Sum.inl n ≠ Sum.inl n2;  hc : ψ2 n * ψ1 (n1 + n2 - n) ≠ 0
    --> h : k - k1 + zz n = k - k1 + zz n2  ⊢ False
    · exact hne (congrArg _ (zz_inj (add_left_cancel h)))
    --> n : G;  hne : Sum.inr n ≠ Sum.inl n2;  hc : -(ψ1 n * ψ2 (n1 + n2 - n)) ≠ 0
    --> h : k - k2 + zz n = k - k1 + zz n2  ⊢ False
    · exact hd n (left_ne_zero_of_mul (neg_ne_zero.1 hc)) (by linear_combination h)

end TBG
end

/-! ## From smooth Bloch waves to their Fourier coefficients, and back -/
noncomputable section
namespace TBG
open Filter Topology ComplexConjugate
open Complex (I)

def ph (κ : ℂ) : Space →L[ℝ] ℂ :=
  (EuclideanSpace.proj 0 : Space →L[ℝ] ℝ).smulRight (I * κ.im) - (EuclideanSpace.proj 1 : Space →L[ℝ] ℝ).smulRight (I * κ.re)
lemma ph_apply (κ r) : ph κ r = I * (κ.im * r 0 - κ.re * r 1 : ℝ) := by simp [ph]; /-> ⊢ ↑(r.ofLp 0) * (I * ↑κ.im) - ↑(r.ofLp 1) * (I * ↑κ.re) = I * (↑κ.im * ↑(r.ofLp 0) - ↑κ.re * ↑(r.ofLp 1)) -/ ring
def pw (κ : ℂ) (r : Space) : ℂ := Complex.exp (ph κ r)
lemma pw_add (κ μ r) : pw (κ + μ) r = pw κ r * pw μ r := by
  simp only [pw, ← Complex.exp_add, ph_apply]; congr 1; simp; /-> ⊢ I * ((↑κ.im + ↑μ.im) * ↑(r.ofLp 0) - (↑κ.re + ↑μ.re) * ↑(r.ofLp 1)) = I * (↑κ.im * ↑(r.ofLp 0) - ↑κ.re * ↑(r.ofLp 1)) + I * (↑μ.im * ↑(r.ofLp 0) - ↑μ.re * ↑(r.ofLp 1)) -/ ring
lemma pw_add' (κ r a) : pw κ (r + a) = pw κ a * pw κ r := by simp [pw, Complex.exp_add, mul_comm]
lemma pw_neg (κ r) : pw κ (-r) = pw (-κ) r := by simp [pw, ph_apply]
lemma pw_zero (r) : pw 0 r = 1 := by simp [pw, ph_apply]
lemma pw_norm (κ r) : ‖pw κ r‖ = 1 := by rw [pw, ph_apply, Complex.norm_exp_I_mul_ofReal]
lemma pw_deriv (κ r) : HasFDerivAt (pw κ) (pw κ r • ph κ) r := (ph κ).hasFDerivAt.cexp
lemma pw_smooth (κ) : ContDiff ℝ (⊤ : ℕ∞) (pw κ) := (ph κ).contDiff.cexp
lemma ph_le (κ r) : ‖ph κ r‖ ≤ 2 * ‖κ‖ * ‖r‖ := by
  rw [ph_apply, norm_mul, Complex.norm_I, one_mul, Complex.norm_real]
  --> ⊢ ‖κ.im * r.ofLp 0 - κ.re * r.ofLp 1‖ ≤ 2 * ‖κ‖ * ‖r‖
  exact (norm_sub_le_of_le (norm_mul_le_of_le (Complex.abs_im_le_norm κ) (PiLp.norm_apply_le r 0))
    (norm_mul_le_of_le (Complex.abs_re_le_norm κ) (PiLp.norm_apply_le r 1))).trans (by linarith)
lemma ph_dirac (κ) : -I * (ph κ !₂[1, 0] + I * ph κ !₂[0, 1]) = -I * κ := by
  apply Complex.ext <;> simp [ph_apply]

def kap (k : Space) : ℂ := ⟨-k 1, k 0⟩
lemma wave_eq (k r) : wave k r = pw (kap k) r := by simp [wave, pw, ph_apply, kap]
lemma kap_neg (k) : kap (-k) = -kap k := by apply Complex.ext <;> simp [kap]
lemma kap_q (j) : kap (q j) = zz (![(1, 0), (-1, 1), (0, -1)] j) := by
  fin_cases j <;> apply Complex.ext <;> simp [kap, q, zz_re, zz_im] <;> ring

lemma tunnelling_eq (r) : tunnelling r = ∑ e, cf e * pw (zz (off e)) r := by
  have h0 : Complex.exp (2 * Real.pi * I / 3) = om := by
    rw [show 2 * Real.pi * I / 3 = (Real.pi - Real.pi / 3 : ℝ) * I by push_cast; /-> ⊢ 2 * ↑Real.pi * I / 3 = (↑Real.pi - ↑Real.pi / 3) * I -/ ring]
    --> ⊢ Complex.exp (↑(Real.pi - Real.pi / 3) * I) = om
    apply Complex.ext
    --> ⊢ (Complex.exp (↑(Real.pi - Real.pi / 3) * I)).re = om.re
    · rw [Complex.exp_ofReal_mul_I_re]; simp [om]; /-> ⊢ -2⁻¹ = -1 / 2 -/ norm_num
    --> ⊢ (Complex.exp (↑(Real.pi - Real.pi / 3) * I)).im = om.im
    · rw [Complex.exp_ofReal_mul_I_im]; /-> ⊢ Real.sin (Real.pi - Real.pi / 3) = om.im -/ simp [om]
  have h : ∀ j : ℕ, Complex.exp (2 * Real.pi * I * j / 3) = om ^ j := fun j => by
    --> j : ℕ  ⊢ Complex.exp (2 * ↑Real.pi * I * ↑j / 3) = om ^ j
    rw [← h0, ← Complex.exp_nat_mul]; congr 1; /-> ⊢ 2 * ↑Real.pi * I * ↑j / 3 = ↑j * (2 * ↑Real.pi * I / 3) -/ ring
  simp only [tunnelling, h, wave_eq, kap_neg, kap_q, pow_two (pw _ _), ← pw_add, ← zz_add, ← zz_neg]
  --> ⊢ ∑ x, om ^ ↑x * (pw (zz (-![(1, 0), (-1, 1), (0, -1)] x)) r + ↑overtone * pw (zz (![(1, 0), (-1, 1), (0, -1)] x + ![(1, 0), (-1, 1), (0, -1)] x)) r) = ∑ e, cf e * pw (zz (off e)) r
  simp [Fin.sum_univ_three, Fin.sum_univ_six, cf, off]; /-> ⊢ pw (zz (-1, 0)) r + ↑overtone * pw (zz (2, 0)) r + om * (pw (zz (1, -1)) r + ↑overtone * pw (zz (-2, 2)) r) + om ^ 2 * (pw (zz (0, 1)) r + ↑overtone * pw (zz (0, -2)) r) = pw (zz (-1, 0)) r + om * pw (zz (1, -1)) r + om ^ 2 * pw (zz (0, 1)) r + ↑overtone * pw (zz (2, 0)) r + ↑overtone * om * pw (zz (-2, 2)) r + ↑overtone * om ^ 2 * pw (zz (0, -2)) r -/ ring

lemma period_iff (a) : (∀ j, wave (q j) a = 1) ↔ ∀ n, pw (zz n) a = 1 := by
  simp only [wave_eq, kap_q]
  --> ⊢ (∀ (j : Fin 3), pw (zz (![(1, 0), (-1, 1), (0, -1)] j)) a = 1) ↔ ∀ (n : G), pw (zz n) a = 1
  refine ⟨fun h n => ?_, fun h j => h _⟩
  --> h : ∀ (j : Fin 3), pw (zz (![(1, 0), (-1, 1), (0, -1)] j)) a = 1;  n : G
  have : ph (zz n) a = n.1 * ph (zz (1, 0)) a + (-n.2 : ℤ) * ph (zz (0, -1)) a := by
    simp [ph_apply, zz_re, zz_im]; /-> ⊢ I * (↑n.2 * (↑√3 / 2) * ↑(a.ofLp 0) - (↑n.1 + ↑n.2 / 2) * ↑(a.ofLp 1)) = -(↑n.1 * (I * ↑(a.ofLp 1))) + -(↑n.2 * (I * (-(↑√3 / 2 * ↑(a.ofLp 0)) - -1 / 2 * ↑(a.ofLp 1)))) -/ ring
  have h0 : Complex.exp (ph (zz (1, 0)) a) = 1 := h 0
  have h2 : Complex.exp (ph (zz (0, -1)) a) = 1 := h 2
  rw [pw, this, Complex.exp_add, Complex.exp_int_mul, Complex.exp_int_mul, h0, h2]; /-> ⊢ 1 ^ n.1 * 1 ^ (-n.2) = 1 -/ simp

def ser (k : ℂ) (x : G → ℂ) (r : Space) : ℂ := ∑' n, x n * pw (k + zz n) r

lemma ser_hasSum {x} (h : Summable x) (k r) : HasSum (fun n => x n * pw (k + zz n) r) (ser k x r) :=
  (summable_bdd h ⟨1, fun _ => (pw_norm _ _).le⟩).hasSum

lemma Rapid.grow {x} (h : Rapid x) {f : G → ℂ} (k : ℂ) {C : ℝ} (hC : 0 ≤ C) (hf : ∀ n, ‖f n‖ ≤ C * ‖k + zz n‖) :
    Rapid fun n => f n * x n := by
  refine fun p => .of_nonneg_of_le (fun _ => by positivity) (fun n => ?_) ((h (p + 1)).mul_left (C * (1 + ‖k‖)))
  --> p : ℕ;  n : G
  --> ⊢ (1 + ‖zz n‖) ^ p * ‖(fun n => f n * x n) n‖ ≤ C * (1 + ‖k‖) * ((1 + ‖zz n‖) ^ (p + 1) * ‖x n‖)
  have : ‖k + zz n‖ ≤ (1 + ‖k‖) * (1 + ‖zz n‖) := by nlinarith [norm_add_le k (zz n), norm_nonneg k, norm_nonneg (zz n)]
  rw [norm_mul]
  --> ⊢ (1 + ‖zz n‖) ^ p * (‖f n‖ * ‖x n‖) ≤ C * (1 + ‖k‖) * ((1 + ‖zz n‖) ^ (p + 1) * ‖x n‖)
  calc _ ≤ (1 + ‖zz n‖) ^ p * (C * ((1 + ‖k‖) * (1 + ‖zz n‖)) * ‖x n‖) := by gcongr; /-> ⊢ ‖f n‖ ≤ C * ((1 + ‖k‖) * (1 + ‖zz n‖)) -/ exact (hf n).trans (by gcongr)
    _ = _ := by ring
lemma Rapid.dir {x} (h : Rapid x) (k v) : Rapid fun n => ph (k + zz n) v * x n :=
  h.grow k (C := 2 * ‖v‖) (by positivity) fun n => (ph_le _ _).trans (by linarith)

lemma ser_deriv {x} (h : Rapid x) (k r) : DifferentiableAt ℝ (ser k x) r ∧
    ∀ v, fderiv ℝ (ser k x) r v = ser k (fun n => ph (k + zz n) v * x n) r := by
  have hs := ((h.grow k (f := fun n => k + zz n) zero_le_one (by simp)).summable.norm).mul_left 2
  --> hs : Summable fun i => 2 * ‖(k + zz i) * x i‖
  have hb : ∀ n r, ‖x n • pw (k + zz n) r • ph (k + zz n)‖ ≤ 2 * ‖(k + zz n) * x n‖ := fun n r => by
    --> n : G  ⊢ ‖x n • pw (k + zz n) r • ph (k + zz n)‖ ≤ 2 * ‖(k + zz n) * x n‖
    have := (ph (k + zz n)).opNorm_le_bound (by positivity) (ph_le _)
    --> this : ‖ph (k + zz n)‖ ≤ 2 * ‖k + zz n‖
    rw [norm_smul, norm_smul, pw_norm, norm_mul]; /-> ⊢ ‖x n‖ * (1 * ‖ph (k + zz n)‖) ≤ 2 * (‖k + zz n‖ * ‖x n‖) -/ nlinarith [norm_nonneg (x n)]
  have hd : HasFDerivAt (ser k x) _ r :=
    hasFDerivAt_tsum hs (fun n r => (pw_deriv (k + zz n) r).const_mul (x n)) hb (ser_hasSum h.summable k 0).summable r
  --> hd : HasFDerivAt (ser k x) (∑' (n : G), x n • pw (k + zz n) r • ph (k + zz n)) r
  refine ⟨hd.differentiableAt, fun v => ?_⟩
  --> v : Space
  rw [hd.fderiv]
  --> ⊢ (∑' (n : G), x n • pw (k + zz n) r • ph (k + zz n)) v = ser k (fun n => (ph (k + zz n)) v * x n) r
  refine ((ContinuousLinearMap.apply ℝ ℂ v).map_tsum (.of_norm_bounded hs fun n => hb n r)).trans (tsum_congr fun n => ?_)
  --> n : G
  --> ⊢ ((ContinuousLinearMap.apply ℝ ℂ) v) (x n • pw (k + zz n) r • ph (k + zz n)) = (fun n => (ph (k + zz n)) v * x n) n * pw (k + zz n) r
  simp; /-> ⊢ x n * (pw (k + zz n) r * (ph (k + zz n)) v) = (ph (k + zz n)) v * x n * pw (k + zz n) r -/ ring

lemma ser_smooth {x} (h : Rapid x) (k) : ContDiff ℝ (⊤ : ℕ∞) (ser k x) := by
  refine contDiff_infty.2 fun p => ?_
  --> p : ℕ  ⊢ ContDiff ℝ (↑p) (ser k x)
  induction p generalizing x with
  --> ⊢ ContDiff ℝ (↑0) (ser k x)
  | zero => exact contDiff_zero.2 (Differentiable.continuous fun r => (ser_deriv h k r).1)
  | succ p ih =>
    --> ih : ∀ {x : G → ℂ}, Rapid x → ContDiff ℝ (↑p) (ser k x)  ⊢ ContDiff ℝ (↑(p + 1)) (ser k x)
    rw [Nat.cast_succ, contDiff_succ_iff_fderiv_apply]
    --> ⊢ Differentiable ℝ (ser k x) ∧ (↑p = ⊤ → AnalyticOnNhd ℝ (ser k x) Set.univ) ∧ ∀ (y : Space), ContDiff ℝ ↑p fun x_1 => (fderiv ℝ (ser k x) x_1) y
    refine ⟨fun r => (ser_deriv h k r).1, by simp, fun v => ?_⟩
    --> v : Space  ⊢ ContDiff ℝ ↑p fun x_1 => (fderiv ℝ (ser k x) x_1) v
    simp only [(ser_deriv h k _).2]
    --> ⊢ ContDiff ℝ ↑p fun x_1 => ser k (fun n => (ph (k + zz n)) v * x n) x_1
    exact ih (h.dir k v)

lemma ser_bloch {x} (h : Rapid x) (k) : IsBloch k (ser (kap k) x) := by
  refine ⟨ser_smooth h _, fun a ha r => ?_⟩
  --> a : Space;  ha : ∀ (j : Fin 3), wave (q j) a = 1;  r : Space
  --> ⊢ ser (kap k) x (r + a) = wave k a * ser (kap k) x r
  simp only [ser, ← tsum_mul_left]
  --> ⊢ ∑' (n : G), x n * pw (kap k + zz n) (r + a) = ∑' (x_1 : G), wave k a * (x x_1 * pw (kap k + zz x_1) r)
  refine tsum_congr fun n => ?_
  --> n : G  ⊢ x n * pw (kap k + zz n) (r + a) = wave k a * (x n * pw (kap k + zz n) r)
  rw [pw_add', pw_add _ _ a, (period_iff a).1 ha, wave_eq]; /-> ⊢ x n * (pw (kap k) a * 1 * pw (kap k + zz n) r) = pw (kap k) a * (x n * pw (kap k + zz n) r) -/ ring

lemma ser_eq {x y} (hx : Rapid x) (hy : Rapid y) {k α : ℂ} {o : Fin 6 → G}
    (h : ∀ n, -I * (k + zz n) * x n + α * ∑ e, cf e * y (n + o e) = 0) (r) :
    dirac (ser k x) r + α * (∑ e, cf e * pw (-zz (o e)) r) * ser k y r = 0 := by
  have h1 : ∀ m, HasSum (fun n => y (n + m) * pw (k + zz n) r) (pw (-zz m) r * ser k y r) := fun m => by
    --> m : G  ⊢ HasSum (fun n => y (n + m) * pw (k + zz n) r) (pw (-zz m) r * ser k y r)
    refine ((Equiv.addRight m).hasSum_iff.2 ((ser_hasSum hy.summable k r).mul_left _)).congr_fun fun n => ?_
    --> n : G
    --> ⊢ y (n + m) * pw (k + zz n) r = ((fun i => pw (-zz m) r * (y i * pw (k + zz i) r)) ∘ ⇑(Equiv.addRight m)) n
    simp only [Function.comp, Equiv.coe_addRight, zz_add]
    --> ⊢ y (n + m) * pw (k + zz n) r = pw (-zz m) r * (y (n + m) * pw (k + (zz n + zz m)) r)
    rw [mul_left_comm, ← pw_add]; congr 2; /-> ⊢ k + zz n = -zz m + (k + (zz n + zz m)) -/ ring
  simp only [dirac, (ser_deriv hx k r).2, mul_assoc, Finset.sum_mul]
  --> ⊢ -I * (ser k (fun n => (ph (k + zz n)) !₂[1, 0] * x n) r + I * ser k (fun n => (ph (k + zz n)) !₂[0, 1] * x n) r) + α * ∑ x, cf x * (pw (-zz (o x)) r * ser k y r) = 0
  refine ((((ser_hasSum (hx.dir k _).summable k r).add ((ser_hasSum (hx.dir k _).summable k r).mul_left I)).mul_left (-I)).add
    ((hasSum_sum fun e _ => (h1 (o e)).mul_left (cf e)).mul_left α)).unique (hasSum_zero.congr_fun fun n => ?_)
  --> n : G
  --> ⊢ -I * ((ph (k + zz n)) !₂[1, 0] * x n * pw (k + zz n) r + I * ((ph (k + zz n)) !₂[0, 1] * x n * pw (k + zz n) r)) + α * ∑ i, cf i * (y (n + o i) * pw (k + zz n) r) = 0
  have := h n
  --> this : -I * (k + zz n) * x n + α * ∑ e, cf e * y (n + o e) = 0
  simp only [Fin.sum_univ_six] at this ⊢
  --> this : -I * (k + zz n) * x n + α * (cf 0 * y (n + o 0) + cf 1 * y (n + o 1) + cf 2 * y (n + o 2) + cf 3 * y (n + o 3) + cf 4 * y (n + o 4) + cf 5 * y (n + o 5)) = 0
  --> ⊢ … + α * (cf 0 * (y (n + o 0) * pw (k + zz n) r) + cf 1 * (y (n + o 1) * pw (k + zz n) r) + cf 2 * (y (n + o 2) * pw (k + zz n) r) + cf 3 * (y (n + o 3) * pw (k + zz n) r) + cf 4 * (y (n + o 4) * pw (k + zz n) r) + cf 5 * (y (n + o 5) * pw (k + zz n) r)) = 0
  linear_combination pw (k + zz n) r * (this + x n * ph_dirac (k + zz n))

def a0 : Space := !₂[2 * Real.pi * (-√3 / 3), -(2 * Real.pi)]
def a1 : Space := !₂[2 * Real.pi * (2 * √3 / 3), 0]
lemma ph_a0 (n) : ph (zz n) a0 = n.1 * (2 * Real.pi * I) := by
  have : (√3 : ℂ) * √3 = 3 := by exact_mod_cast s3
  simp [ph_apply, zz_re, zz_im, a0]; /-> ⊢ I * (↑n.2 * (↑√3 / 2) * (2 * ↑Real.pi * (-↑√3 / 3)) + (↑n.1 + ↑n.2 / 2) * (2 * ↑Real.pi)) = ↑n.1 * (2 * ↑Real.pi * I) -/ linear_combination (-I * n.2 * Real.pi / 3) * this
lemma ph_a1 (n) : ph (zz n) a1 = n.2 * (2 * Real.pi * I) := by
  have : (√3 : ℂ) * √3 = 3 := by exact_mod_cast s3
  simp [ph_apply, zz_re, zz_im, a1]; /-> ⊢ I * (↑n.2 * (↑√3 / 2) * (2 * ↑Real.pi * (2 * ↑√3 / 3))) = ↑n.2 * (2 * ↑Real.pi * I) -/ linear_combination (2 * I * n.2 * Real.pi / 3) * this
lemma pw_a0 (n) : pw (zz n) a0 = 1 := by rw [pw, ph_a0, Complex.exp_int_mul_two_pi_mul_I]
lemma pw_a1 (n) : pw (zz n) a1 = 1 := by rw [pw, ph_a1, Complex.exp_int_mul_two_pi_mul_I]
lemma pw_cell (n) (s t : ℝ) : pw (zz n) (s • a0 + t • a1) =
    Complex.exp (n.1 * (2 * Real.pi * I) * s) * Complex.exp (n.2 * (2 * Real.pi * I) * t) := by
  rw [pw, ← Complex.exp_add]; congr 1; simp [ph_a0, ph_a1]; /-> ⊢ ↑s * (↑n.1 * (2 * ↑Real.pi * I)) + ↑t * (↑n.2 * (2 * ↑Real.pi * I)) = ↑n.1 * (2 * ↑Real.pi * I) * ↑s + ↑n.2 * (2 * ↑Real.pi * I) * ↑t -/ ring

/-- The average over a unit cell. -/
def av (f : Space → ℂ) : ℂ := ∫ p : ℝ × ℝ in Set.Icc 0 1 ×ˢ Set.Icc 0 1, f (p.1 • a0 + p.2 • a1)
lemma av_int {f : Space → ℂ} (h : Continuous f) :
    IntegrableOn (fun p : ℝ × ℝ => f (p.1 • a0 + p.2 • a1)) (Set.Icc 0 1 ×ˢ Set.Icc 0 1) :=
  ContinuousOn.integrableOn_compact (isCompact_Icc.prod isCompact_Icc) (by fun_prop)
lemma av_iter {f} (h : Continuous f) : av f = ∫ s in (0 : ℝ)..1, ∫ t in (0 : ℝ)..1, f (s • a0 + t • a1) := by
  simp only [intervalIntegral.integral_of_le zero_le_one, ← integral_Icc_eq_integral_Ioc]
  --> ⊢ av f = ∫ (s : ℝ) in Set.Icc 0 1, ∫ (t : ℝ) in Set.Icc 0 1, f (s • a0 + t • a1) ∂volume ∂volume
  exact setIntegral_prod _ (av_int h)
lemma av_iter' {f} (h : Continuous f) : av f = ∫ t in (0 : ℝ)..1, ∫ s in (0 : ℝ)..1, f (s • a0 + t • a1) := by
  rw [av_iter h]
  --> ⊢ ∫ (s : ℝ) (t : ℝ) in 0..1, f (s • a0 + t • a1) = ∫ (t : ℝ) (s : ℝ) in 0..1, f (s • a0 + t • a1)
  simp only [intervalIntegral.integral_of_le zero_le_one, ← integral_Icc_eq_integral_Ioc]
  --> ⊢ ∫ (s : ℝ) in Set.Icc 0 1, ∫ (t : ℝ) in Set.Icc 0 1, f (s • a0 + t • a1) ∂volume ∂volume = ∫ (t : ℝ) in Set.Icc 0 1, ∫ (s : ℝ) in Set.Icc 0 1, f (s • a0 + t • a1) ∂volume ∂volume
  apply integral_integral_swap
  --> ⊢ Integrable (Function.uncurry fun x y => f (x • a0 + y • a1)) ((volume.restrict (Set.Icc 0 1)).prod (volume.restrict (Set.Icc 0 1)))
  rw [Measure.prod_restrict]; /-> ⊢ Integrable … ((volume.prod volume).restrict (Set.Icc 0 1 ×ˢ Set.Icc 0 1)) -/ exact av_int h
lemma av_add {f g : Space → ℂ} (hf : Continuous f) (hg : Continuous g) : av (fun r => f r + g r) = av f + av g :=
  integral_add (av_int hf) (av_int hg)
lemma av_mul (c : ℂ) (f : Space → ℂ) : av (fun r => c * f r) = c * av f := integral_const_mul _ _
lemma av_sum {f : Fin 6 → Space → ℂ} (hf : ∀ e, Continuous (f e)) : av (fun r => ∑ e, f e r) = ∑ e, av (f e) :=
  integral_finsetSum _ fun e _ => av_int (hf e)

lemma span_cell (r : Space) : ∃ s t : ℝ, r = s • a0 + t • a1 := by
  refine ⟨-r 1 / (2 * Real.pi), (3 * r 0 / √3 - r 1) / (4 * Real.pi), ?_⟩
  --> ⊢ r = (-r.ofLp 1 / (2 * Real.pi)) • a0 + ((3 * r.ofLp 0 / √3 - r.ofLp 1) / (4 * Real.pi)) • a1
  ext i; fin_cases i <;> simp [a0, a1]; field_simp; /-> ⊢ r.ofLp 0 * 3 * 4 = r.ofLp 1 * √3 * 4 + 2 ^ 2 * (r.ofLp 0 * 3 - r.ofLp 1 * √3) -/ ring

lemma cont_dir {f : Space → ℂ} (h : ContDiff ℝ (⊤ : ℕ∞) f) (v) : Continuous fun r => fderiv ℝ f r v :=
  (h.continuous_fderiv (by simp)).clm_apply continuous_const

lemma av_deriv {f : Space → ℂ} (h : ContDiff ℝ (⊤ : ℕ∞) f) (h0 : ∀ r, f (r + a0) = f r) (h1 : ∀ r, f (r + a1) = f r) (v) :
    av (fun r => fderiv ℝ f r v) = 0 := by
  have key : ∀ a b, (∀ r, f (r + a) = f r) → ∫ t in (0 : ℝ)..1, fderiv ℝ f (b + t • a) a = 0 := by
    intro a b ha
    --> a b : Space;  ha : ∀ (r : Space), f (r + a) = f r
    rw [intervalIntegral.integral_eq_sub_of_hasDerivAt (f := fun t : ℝ => f (b + t • a))]
    --> ⊢ f (b + 1 • a) - f (b + 0 • a) = 0
    · simp [ha]
    --> ⊢ ∀ x ∈ Set.uIcc 0 1, HasDerivAt (fun t => f (b + t • a)) ((fderiv ℝ f (b + x • a)) a) x
    · intro t _
      --> t : ℝ;  a✝ : t ∈ Set.uIcc 0 1  ⊢ HasDerivAt (fun t => f (b + t • a)) ((fderiv ℝ f (b + t • a)) a) t
      exact (h.differentiable (by simp) _).hasFDerivAt.comp_hasDerivAt t
        (by simpa using ((hasDerivAt_id t).smul_const a).const_add b)
    --> ⊢ IntervalIntegrable (fun t => (fderiv ℝ f (b + t • a)) a) volume 0 1
    · exact ((cont_dir h a).comp (by fun_prop)).intervalIntegrable _ _
  obtain ⟨s, t, rfl⟩ := span_cell v
  --> s t : ℝ  ⊢ (av fun r => (fderiv ℝ f r) (s • a0 + t • a1)) = 0
  simp only [map_add, map_smul, Complex.real_smul]
  --> ⊢ (av fun r => ↑s * (fderiv ℝ f r) a0 + ↑t * (fderiv ℝ f r) a1) = 0
  rw [av_add ((cont_dir h _).const_mul _) ((cont_dir h _).const_mul _), av_mul, av_mul, av_iter' (cont_dir h a0),
    av_iter (cont_dir h a1)]
  --> ⊢ (↑s * ∫ (t : ℝ) (s : ℝ) in 0..1, (fderiv ℝ f (s • a0 + t • a1)) a0) + ↑t * ∫ (s : ℝ) (t : ℝ) in 0..1, (fderiv ℝ f (s • a0 + t • a1)) a1 = 0
  simp only [key a1 _ h1]
  --> ⊢ (↑s * ∫ (t : ℝ) (s : ℝ) in 0..1, (fderiv ℝ f (s • a0 + t • a1)) a0) + ↑t * ∫ (s : ℝ) in 0..1, 0 = 0
  simp only [add_comm (_ • a0), key a0 _ h0]; /-> ⊢ (↑s * ∫ (t : ℝ) in 0..1, 0) + ↑t * ∫ (t : ℝ) in 0..1, 0 = 0 -/ simp

lemma unique1 {g : ℝ → ℂ} (hc : Continuous g) (hp : Function.Periodic g 1)
    (h : ∀ n : ℤ, ∫ t in (0 : ℝ)..1, Complex.exp (n * (2 * Real.pi * I) * t) * g t = 0) (t) : g t = 0 := by
  let F : C(AddCircle (1 : ℝ), ℂ) := ⟨hp.lift, continuous_coinduced_dom.2 hc⟩
  have : fourierCoeff F = fun _ => 0 := by
    funext n
    --> n : ℤ  ⊢ fourierCoeff (⇑F) n = 0
    rw [fourierCoeff_eq_intervalIntegral _ _ 0, ← h (-n), div_one, one_smul, zero_add]
    --> ⊢ ∫ (x : ℝ) in 0..1, (fourier (-n)) ↑x • F ↑x = ∫ (t : ℝ) in 0..1, Complex.exp (↑(-n) * (2 * ↑Real.pi * I) * ↑t) * g t
    refine intervalIntegral.integral_congr fun t _ => ?_
    --> x✝ : t ∈ Set.uIcc 0 1
    --> ⊢ (fourier (-n)) ↑t • F ↑t = Complex.exp (↑(-n) * (2 * ↑Real.pi * I) * ↑t) * g t
    simp only [fourier_coe_apply, smul_eq_mul]
    --> ⊢ Complex.exp (2 * ↑Real.pi * I * ↑(-n) * ↑t / ↑1) * F ↑t = Complex.exp (↑(-n) * (2 * ↑Real.pi * I) * ↑t) * g t
    congr 2; push_cast; /-> ⊢ 2 * ↑Real.pi * I * -↑n * ↑t / 1 = -↑n * (2 * ↑Real.pi * I) * ↑t -/ ring
  --> this : fourierCoeff ⇑F = fun x => 0
  have h2 := has_pointwise_sum_fourier_series_of_summable (f := F) (by rw [this]; exact summable_zero) t
  --> h2 : HasSum (fun i => fourierCoeff (⇑F) i • (fourier i) ↑t) (F ↑t)
  simp only [this, zero_smul] at h2
  --> h2 : HasSum (fun i => 0) (F ↑t)
  exact h2.unique hasSum_zero

def coef (k : ℂ) (f : Space → ℂ) (n : G) : ℂ := av fun r => pw (-(k + zz n)) r * f r

lemma bloch_per {k f} (h : IsBloch k f) {a} (ha : ∀ n, pw (zz n) a = 1) (n r) :
    pw (-(kap k + zz n)) (r + a) * f (r + a) = pw (-(kap k + zz n)) r * f r := by
  have : pw (-(kap k + zz n)) a * pw (kap k) a = 1 := by rw [← pw_add, ← ha (-n), zz_neg]; congr 1; /-> ⊢ -(kap k + zz n) + kap k = -zz n -/ ring
  rw [h.2 a ((period_iff a).2 ha), pw_add', wave_eq]
  --> ⊢ pw (-(kap k + zz n)) a * pw (-(kap k + zz n)) r * (pw (kap k) a * f r) = pw (-(kap k + zz n)) r * f r
  linear_combination pw (-(kap k + zz n)) r * f r * this

lemma coef_unique {k f} (h : IsBloch k f) (h0 : ∀ n, coef (kap k) f n = 0) : f = 0 := by
  let F := fun r => pw (-(kap k + zz 0)) r * f r
  have hc : Continuous F := (pw_smooth _).continuous.mul h.1.continuous
  have p0 : ∀ r, F (r + a0) = F r := bloch_per h pw_a0 0
  have p1 : ∀ r, F (r + a1) = F r := bloch_per h pw_a1 0
  have h1 : ∀ n, av (fun r => pw (zz n) r * F r) = 0 := fun n => by
    --> n : G  ⊢ (av fun r => pw (zz n) r * F r) = 0
    rw [← h0 (-n), coef]; congr 1; funext r
    --> r : Space  ⊢ pw (zz n) r * F r = pw (-(kap k + zz (-n))) r * f r
    rw [← mul_assoc, ← pw_add]; congr 2; simp [zz]; /-> ⊢ ↑n.1 + ↑n.2 * (1 + om) = ↑n.2 * (1 + om) + ↑n.1 -/ ring
  funext r
  --> r : Space  ⊢ f r = 0 r
  obtain ⟨s, t, rfl⟩ := span_cell r
  --> s t : ℝ  ⊢ f (s • a0 + t • a1) = 0 (s • a0 + t • a1)
  suffices F (s • a0 + t • a1) = 0 from (mul_eq_zero.1 this).resolve_left (Complex.exp_ne_zero _)
  --> ⊢ F (s • a0 + t • a1) = 0
  clear_value F
  refine unique1 (g := fun t => F (s • a0 + t • a1)) (by fun_prop) (fun t => by simp [add_smul, ← add_assoc, p1]) (fun n => ?_) t
  --> n : ℤ  ⊢ ∫ (t : ℝ) in 0..1, Complex.exp (↑n * (2 * ↑Real.pi * I) * ↑t) * F (s • a0 + t • a1) = 0
  refine unique1 (g := fun s : ℝ => ∫ t in (0 : ℝ)..1, Complex.exp (n * (2 * Real.pi * I) * t) * F (s • a0 + t • a1))
    (by fun_prop) (fun s => by simp only [add_smul, one_smul, add_right_comm _ a0, p0]) (fun m => ?_) s
  --> m : ℤ
  --> ⊢ ∫ (t : ℝ) in 0..1, Complex.exp (↑m * (2 * ↑Real.pi * I) * ↑t) * ∫ (t_1 : ℝ) in 0..1, Complex.exp (↑n * (2 * ↑Real.pi * I) * ↑t_1) * F (t • a0 + t_1 • a1) = 0
  rw [← h1 (m, n), av_iter ((pw_smooth _).continuous.fun_mul hc)]
  --> ⊢ … = ∫ (s : ℝ) (t : ℝ) in 0..1, pw (zz (m, n)) (s • a0 + t • a1) * F (s • a0 + t • a1)
  simp only [pw_cell, mul_assoc, intervalIntegral.integral_const_mul]

lemma coef_bdd (k f) : Bdd (coef k f) :=
  ⟨∫ p : ℝ × ℝ in Set.Icc 0 1 ×ˢ Set.Icc 0 1, ‖f (p.1 • a0 + p.2 • a1)‖, fun n =>
    (norm_integral_le_integral_norm _).trans (by simp only [norm_mul, pw_norm, one_mul, le_refl])⟩

lemma coef_eq {k f g} (hf : IsBloch k f) (hg : IsBloch k g) {α : ℂ} {o : Fin 6 → G}
    (h : ∀ r, dirac f r + α * (∑ e, cf e * pw (-zz (o e)) r) * g r = 0) (n) :
    -I * (kap k + zz n) * coef (kap k) f n + α * ∑ e, cf e * coef (kap k) g (n + o e) = 0 := by
  let F := fun r => pw (-(kap k + zz n)) r * f r
  have hF : ContDiff ℝ (⊤ : ℕ∞) F := (pw_smooth _).mul hf.1
  have hz := av_deriv hF (bloch_per hf pw_a0 n) (bloch_per hf pw_a1 n)
  --> hz : ∀ (v : Space), (av fun r => (fderiv ℝ F r) v) = 0
  have c1 := fun κ => (pw_smooth κ).continuous
  --> c1 : ∀ (κ : ℂ), Continuous (pw κ)
  have c2 := hf.1.continuous
  --> c2 : Continuous f
  have c3 := hg.1.continuous
  --> c3 : Continuous g
  have : av (fun r => -I * (kap k + zz n) * F r + α * ∑ e, cf e * (pw (-(kap k + zz (n + o e))) r * g r)) =
      av (fun r => I * fderiv ℝ F r !₂[1, 0] + (I * I) * fderiv ℝ F r !₂[0, 1]) := by
    congr 1; funext r
    --> r : Space
    --> ⊢ -I * (kap k + zz n) * F r + α * ∑ e, cf e * (pw (-(kap k + zz (n + o e))) r * g r) = I * (fderiv ℝ F r) !₂[1, 0] + I * I * (fderiv ℝ F r) !₂[0, 1]
    have hd : HasFDerivAt F _ r := (pw_deriv (-(kap k + zz n)) r).mul (hf.1.differentiable (by simp) r).hasFDerivAt
    --> hd : HasFDerivAt F (pw (-(kap k + zz n)) r • fderiv ℝ f r + f r • pw (-(kap k + zz n)) r • ph (-(kap k + zz n))) r
    have e : ∀ m, pw (-(kap k + zz (n + m))) r = pw (-(kap k + zz n)) r * pw (-zz m) r := fun m => by
      --> m : G  ⊢ pw (-(kap k + zz (n + m))) r = pw (-(kap k + zz n)) r * pw (-zz m) r
      rw [← pw_add, zz_add]; congr 1; /-> ⊢ -(kap k + (zz n + zz m)) = -(kap k + zz n) + -zz m -/ ring
    have := h r
    --> this : dirac f r + (α * ∑ e, cf e * pw (-zz (o e)) r) * g r = 0
    rw [hd.fderiv]
    --> ⊢ … = I * (pw (-(kap k + zz n)) r • fderiv ℝ f r + f r • pw (-(kap k + zz n)) r • ph (-(kap k + zz n))) !₂[1, 0] + I * I * (pw (-(kap k + zz n)) r • fderiv ℝ f r + f r • pw (-(kap k + zz n)) r • ph (-(kap k + zz n))) !₂[0, 1]
    simp only [e, F, dirac, Fin.sum_univ_six, add_apply, smul_apply, smul_eq_mul] at this ⊢
    --> this : -I * ((fderiv ℝ f r) !₂[1, 0] + I * (fderiv ℝ f r) !₂[0, 1]) + α * (cf 0 * pw (-zz (o 0)) r + cf 1 * pw (-zz (o 1)) r + cf 2 * pw (-zz (o 2)) r + cf 3 * pw (-zz (o 3)) r + cf 4 * pw (-zz (o 4)) r + cf 5 * pw (-zz (o 5)) r) * g r = 0
    --> ⊢ (long)
    linear_combination pw (-(kap k + zz n)) r * (this + f r * ph_dirac (-(kap k + zz n)))
  rw [av_add (by fun_prop) (by fun_prop), av_add ((cont_dir hF _).const_mul _) ((cont_dir hF _).const_mul _)] at this
  --> this : ((av fun r => -I * (kap k + zz n) * F r) + av fun r => …) = (av fun x => I * (fderiv ℝ F x) !₂[1, 0]) + av fun x => I * I * (fderiv ℝ F x) !₂[0, 1]
  simp only [av_mul, hz] at this
  --> this : (-I * (kap k + zz n) * av F + α * av fun r => …) = I * 0 + I * I * 0
  rw [av_sum (fun e => by fun_prop)] at this
  --> this : (-I * (kap k + zz n) * av F + α * ∑ e, av fun r => …) = I * 0 + I * I * 0
  simp only [av_mul, mul_zero, add_zero] at this
  --> this : (-I * (kap k + zz n) * av F + α * ∑ x, cf x * av fun r => pw (-(kap k + zz (n + o x))) r * g r) = 0
  exact this

lemma coef_ser {x} (h : Summable x) (k n) : coef k (ser k x) n = x n := by
  have h1 : ∀ m, av (pw (zz m)) = if m = 0 then 1 else 0 := fun m => by
    --> m : G  ⊢ av (pw (zz m)) = if m = 0 then 1 else 0
    have e : ∀ j : ℤ, ∫ t in (0 : ℝ)..1, Complex.exp (j * (2 * Real.pi * I) * t) = if j = 0 then 1 else 0 := fun j => by
      --> j : ℤ  ⊢ ∫ (t : ℝ) in 0..1, Complex.exp (↑j * (2 * ↑Real.pi * I) * ↑t) = if j = 0 then 1 else 0
      split_ifs with hj
      --> hj : j = 0  ⊢ ∫ (t : ℝ) in 0..1, Complex.exp (↑j * (2 * ↑Real.pi * I) * ↑t) = 1
      · simp [hj]
      --> hj : ¬j = 0  ⊢ ∫ (t : ℝ) in 0..1, Complex.exp (↑j * (2 * ↑Real.pi * I) * ↑t) = 0
      · rw [integral_exp_mul_complex (by simp [hj])]; /-> ⊢ (Complex.exp (↑j * (2 * ↑Real.pi * I) * ↑1) - Complex.exp (↑j * (2 * ↑Real.pi * I) * ↑0)) / (↑j * (2 * ↑Real.pi * I)) = 0 -/ simp
    rw [av_iter (pw_smooth _).continuous]
    --> ⊢ ∫ (s : ℝ) (t : ℝ) in 0..1, pw (zz m) (s • a0 + t • a1) = if m = 0 then 1 else 0
    simp only [pw_cell, intervalIntegral.integral_const_mul, intervalIntegral.integral_mul_const, e, Prod.ext_iff]
    --> ⊢ ((if m.1 = 0 then 1 else 0) * if m.2 = 0 then 1 else 0) = if m.1 = 0.1 ∧ m.2 = 0.2 then 1 else 0
    by_cases a : m.1 = 0 <;> simp [a]
  have h2 : ∀ r, pw (-(k + zz n)) r * ser k x r = ∑' m, x m * pw (zz (m - n)) r := fun r => by
    --> r : Space  ⊢ pw (-(k + zz n)) r * ser k x r = ∑' (m : G), x m * pw (zz (m - n)) r
    rw [ser, ← tsum_mul_left]
    --> ⊢ ∑' (x_1 : G), pw (-(k + zz n)) r * (x x_1 * pw (k + zz x_1) r) = ∑' (m : G), x m * pw (zz (m - n)) r
    refine tsum_congr fun m => ?_
    --> m : G  ⊢ pw (-(k + zz n)) r * (x m * pw (k + zz m) r) = x m * pw (zz (m - n)) r
    rw [mul_left_comm, ← pw_add, zz_sub]; congr 2; /-> ⊢ -(k + zz n) + (k + zz m) = zz m - zz n -/ ring
  simp only [coef, h2]
  --> ⊢ (av fun r => ∑' (m : G), x m * pw (zz (m - n)) r) = x n
  rw [av, ← integral_tsum_of_summable_integral_norm (fun m => av_int ((pw_smooth (zz (m - n))).continuous.const_mul (x m)))]
  --> ⊢ ∑' (i : G), ∫ (a : ℝ × ℝ) in Set.Icc 0 1 ×ˢ Set.Icc 0 1, x i * pw (zz (i - n)) (a.1 • a0 + a.2 • a1) = x n
  · change ∑' m, av (fun r => x m * pw (zz (m - n)) r) = _
    --> ⊢ (∑' (m : G), av fun r => x m * pw (zz (m - n)) r) = x n
    simp [av_mul, h1, sub_eq_zero]
  --> ⊢ Summable fun i => ∫ (a : ℝ × ℝ) in Set.Icc 0 1 ×ˢ Set.Icc 0 1, ‖x i * pw (zz (i - n)) (a.1 • a0 + a.2 • a1)‖
  · simp only [norm_mul, pw_norm, mul_one, integral_const, smul_eq_mul]
    --> ⊢ Summable fun i => (volume.restrict (Set.Icc 0 1 ×ˢ Set.Icc 0 1)).real Set.univ * ‖x i‖
    exact h.norm.mul_left _

theorem magic_iff {α : ℝ} (hα : α ≠ 0) : IsMagic α ↔ ∀ k, ∃ ψ φ, Sol α k ψ φ ∧ ∃ n, ψ n ≠ 0 := by
  have t1 : ∀ r, tunnelling r = ∑ e, cf e * pw (-zz (-off e)) r := by simp [zz_neg, tunnelling_eq]
  have t2 : ∀ r, tunnelling (-r) = ∑ e, cf e * pw (-zz (off e)) r := by simp [pw_neg, tunnelling_eq]
  constructor
  --> ⊢ IsMagic α → ∀ (k : ℂ), ∃ ψ φ, Sol (↑α) k ψ φ ∧ ∃ n, ψ n ≠ 0
  · intro h κ
    --> h : IsMagic α;  κ : ℂ  ⊢ ∃ ψ φ, Sol (↑α) κ ψ φ ∧ ∃ n, ψ n ≠ 0
    obtain ⟨k, rfl⟩ : ∃ k, kap k = κ := ⟨!₂[κ.im, -κ.re], by simp [kap]⟩
    --> ⊢ ∃ ψ φ, Sol (↑α) (kap k) ψ φ ∧ ∃ n, ψ n ≠ 0
    obtain ⟨f, g, hf, hg, hne, he⟩ := h k
    --> f g : Space → ℂ;  hf : IsBloch k f;  hg : IsBloch k g;  hne : f ≠ 0 ∨ g ≠ 0
    --> he : ∀ (r : Space), dirac f r + ↑α * tunnelling r * g r = 0 ∧ dirac g r + ↑α * tunnelling (-r) * f r = 0
    have e1 := coef_eq hf hg (α := α) (o := fun e => -off e) fun r => by rw [← t1]; /-> r : Space  ⊢ dirac f r + ↑α * tunnelling r * g r = 0 -/ exact (he r).1
    --> e1 : ∀ (n : G), -I * (kap k + zz n) * coef (kap k) f n + ↑α * ∑ e, cf e * coef (kap k) g (n + -off e) = 0
    have e2 := coef_eq hg hf (α := α) (o := off) fun r => by rw [← t2]; /-> r : Space  ⊢ dirac g r + ↑α * tunnelling (-r) * f r = 0 -/ exact (he r).2
    --> e2 : ∀ (n : G), -I * (kap k + zz n) * coef (kap k) g n + ↑α * ∑ e, cf e * coef (kap k) f (n + off e) = 0
    have S : Sol α (kap k) (fun n => I * coef (kap k) f n) (coef (kap k) g) := by
      refine ⟨(coef_bdd _ _).mul _, coef_bdd _ _, fun n => by linear_combination -e1 n, fun n => ?_⟩
      --> n : G  ⊢ (kap k + zz n) * coef (kap k) g n = -↑α * ∑ e, cf e * (I * coef (kap k) f (n + off e))
      have := e2 n
      --> this : -I * (kap k + zz n) * coef (kap k) g n + ↑α * ∑ e, cf e * coef (kap k) f (n + off e) = 0
      simp only [Fin.sum_univ_six] at this ⊢
      --> this : … + ↑α * (cf 0 * coef (kap k) f (n + off 0) + cf 1 * coef (kap k) f (n + off 1) + cf 2 * coef (kap k) f (n + off 2) + cf 3 * coef (kap k) f (n + off 3) + cf 4 * coef (kap k) f (n + off 4) + cf 5 * coef (kap k) f (n + off 5)) = 0
      --> ⊢ (kap k + zz n) * coef (kap k) g n = -↑α * (cf 0 * (I * coef (kap k) f (n + off 0)) + cf 1 * (I * coef (kap k) f (n + off 1)) + cf 2 * (I * coef (kap k) f (n + off 2)) + cf 3 * (I * coef (kap k) f (n + off 3)) + cf 4 * (I * coef (kap k) f (n + off 4)) + cf 5 * (I * coef (kap k) f (n + off 5)))
      linear_combination I * this + (kap k + zz n) * coef (kap k) g n * Complex.I_sq
    refine ⟨_, _, S, ?_⟩
    --> ⊢ ∃ n, I * coef (kap k) f n ≠ 0
    by_contra! h0
    --> h0 : ∀ (n : G), I * coef (kap k) f n = 0  ⊢ False
    rcases hne with h | h
    --> h : f ≠ 0
    · exact h (coef_unique hf fun n => by simpa using h0 n)
    --> h : g ≠ 0
    · exact h (coef_unique hg (S.zero (by simpa) h0))
  --> ⊢ (∀ (k : ℂ), ∃ ψ φ, Sol (↑α) k ψ φ ∧ ∃ n, ψ n ≠ 0) → IsMagic α
  · intro h k
    --> h : ∀ (k : ℂ), ∃ ψ φ, Sol (↑α) k ψ φ ∧ ∃ n, ψ n ≠ 0;  k : Space
    --> ⊢ ∃ ψ φ, IsBloch k ψ ∧ IsBloch k φ ∧ (ψ ≠ 0 ∨ φ ≠ 0) ∧ ∀ (r : Space), dirac ψ r + ↑α * tunnelling r * φ r = 0 ∧ dirac φ r + ↑α * tunnelling (-r) * ψ r = 0
    obtain ⟨x, y, S, n, hn⟩ := h (kap k)
    --> x y : G → ℂ;  S : Sol (↑α) (kap k) x y;  n : G;  hn : x n ≠ 0
    have rx := S.rapid.1
    --> rx : Rapid x
    have ry : Rapid fun n => I * y n := by simpa [Rapid] using S.rapid.2
    refine ⟨_, _, ser_bloch rx k, ser_bloch ry k, .inl fun h0 => hn ?_, fun r => ⟨?_, ?_⟩⟩
    --> h0 : ser (kap k) x = 0  ⊢ x n = 0
    · rw [← coef_ser rx.summable (kap k) n, h0]; /-> ⊢ coef (kap k) 0 n = 0 -/ simp [coef, av]
    --> r : Space  ⊢ dirac (ser (kap k) x) r + ↑α * tunnelling r * ser (kap k) (fun n => I * y n) r = 0
    · rw [t1]
      --> ⊢ dirac (ser (kap k) x) r + (↑α * ∑ e, cf e * pw (-zz (-off e)) r) * ser (kap k) (fun n => I * y n) r = 0
      refine ser_eq rx ry (fun n => ?_) r
      --> hn : x n✝ ≠ 0  ⊢ -I * (kap k + zz n) * x n + ↑α * ∑ e, cf e * (I * y (n + -off e)) = 0
      have := S.e1 n
      --> this : (kap k + zz n) * x n = ↑α * ∑ e, cf e * y (n + -off e)
      simp only [Fin.sum_univ_six] at this ⊢
      --> this : (kap k + zz n) * x n = ↑α * (cf 0 * y (n + -off 0) + cf 1 * y (n + -off 1) + cf 2 * y (n + -off 2) + cf 3 * y (n + -off 3) + cf 4 * y (n + -off 4) + cf 5 * y (n + -off 5))
      --> ⊢ -I * (kap k + zz n) * x n + ↑α * (cf 0 * (I * y (n + -off 0)) + cf 1 * (I * y (n + -off 1)) + cf 2 * (I * y (n + -off 2)) + cf 3 * (I * y (n + -off 3)) + cf 4 * (I * y (n + -off 4)) + cf 5 * (I * y (n + -off 5))) = 0
      linear_combination -I * this
    --> r : Space  ⊢ dirac (ser (kap k) fun n => I * y n) r + ↑α * tunnelling (-r) * ser (kap k) x r = 0
    · rw [t2]
      --> ⊢ dirac (ser (kap k) fun n => I * y n) r + (↑α * ∑ e, cf e * pw (-zz (off e)) r) * ser (kap k) x r = 0
      refine ser_eq ry rx (fun n => ?_) r
      --> hn : x n✝ ≠ 0  ⊢ -I * (kap k + zz n) * (I * y n) + ↑α * ∑ e, cf e * x (n + off e) = 0
      linear_combination S.e2 n - (kap k + zz n) * y n * Complex.I_sq

end TBG
end

/-! ## A coupling is magic exactly when one scalar lattice equation at the Γ point has a solution -/
noncomputable section
namespace TBG
open Filter Topology ComplexConjugate

def V (x : G → ℂ) (n : G) : ℂ := ∑ e, cf e * x (-n + off e)
def rot (n : G) : G := (-n.1 - n.2, n.1)
def mir (n : G) : G := (n.1 + n.2, -n.2)
abbrev C1 (n : G) : Prop := (n.1 - n.2) % 3 = 1
def vn : ℝ := 3 * (1 + |overtone|)
lemma vn_pos : 0 < vn := by unfold vn; /-> ⊢ 0 < 3 * (1 + |overtone|) -/ positivity

lemma off_cls : ∀ e, ((off e).1 - (off e).2) % 3 = 2 := by decide
lemma C1_rot (n) : C1 (rot n) ↔ C1 n := by simp only [C1, rot]; /-> ⊢ (-n.1 - n.2 - n.1) % 3 = 1 ↔ (n.1 - n.2) % 3 = 1 -/ omega
lemma C1_mir (n) : C1 (mir n) ↔ C1 n := by simp only [C1, mir]; /-> ⊢ (n.1 + n.2 - -n.2) % 3 = 1 ↔ (n.1 - n.2) % 3 = 1 -/ omega
lemma C1_off (n e) : C1 (-n + off e) ↔ C1 n := by
  have := off_cls e
  --> this : ((off e).1 - (off e).2) % 3 = 2
  simp only [C1, Prod.fst_add, Prod.snd_add, Prod.fst_neg, Prod.snd_neg]; /-> ⊢ (-n.1 + (off e).1 - (-n.2 + (off e).2)) % 3 = 1 ↔ (n.1 - n.2) % 3 = 1 -/ omega
lemma rot3 (n) : rot (rot (rot n)) = n := by ext <;> simp only [rot] <;> ring
lemma mir2 (n) : mir (mir n) = n := by ext <;> simp [mir]
lemma rot_mir (n) : rot (mir n) = mir (rot (rot n)) := by ext <;> simp [rot, mir]; /-> ⊢ n.1 + n.2 = n.2 + n.1 -/ ring

lemma V_add (x y : G → ℂ) (n) : V (fun n => x n + y n) n = V x n + V y n := by
  simp [V, mul_add, Finset.sum_add_distrib]
lemma V_sub (x y : G → ℂ) (n) : V (fun n => x n - y n) n = V x n - V y n := by simp [V, mul_sub]
lemma V_mul (c : ℂ) (x : G → ℂ) (n) : V (fun n => c * x n) n = c * V x n := by
  simp [V, Finset.mul_sum, mul_left_comm]
lemma V_le {x : G → ℂ} {M} (h : ∀ n, ‖x n‖ ≤ M) (n) : ‖V x n‖ ≤ vn * M := by
  refine (norm_sum_le_of_le _ fun e _ => norm_mul_le_of_le le_rfl (h _)).trans_eq ?_
  --> ⊢ ∑ b, ‖cf b‖ * M = vn * M
  simp [Fin.sum_univ_six, cf, vn]; /-> ⊢ M + M + M + |overtone| * M + |overtone| * M + |overtone| * M = 3 * (1 + |overtone|) * M -/ ring
lemma V_rot (x n) : V x (rot n) = om * V (fun n => x (rot n)) n := by
  simp [V, Fin.sum_univ_six, cf, off, rot, Prod.add_def]; ring_nf; simp only [om_cube]; ring
lemma V_mir (x n) : conj (V x (mir n)) = V (fun n => conj (x (mir n))) n := by
  simp [V, Fin.sum_univ_six, cf, off, mir, Prod.add_def, om_conj, om_sq]; ring_nf

structure Symm (c : ℂ) (x : G → ℂ) : Prop where
  r : ∀ n, x (rot n) = c * x n
  m : ∀ n, x (mir n) = conj (x n)
lemma Symm.mul {c c' x y} (hx : Symm c x) (hy : Symm c' y) : Symm (c * c') fun n => x n * y n :=
  ⟨fun n => by rw [hx.r, hy.r]; ring, fun n => by simp [hx.m, hy.m]⟩
lemma Symm.V {c x} (h : Symm c x) : Symm (om * c) (V x) :=
  ⟨fun n => by simp only [V_rot, h.r, V_mul, mul_assoc], fun n => by
    --> ⊢ TBG.V x (mir n) = (starRingEnd ℂ) (TBG.V x n)
    have := congrArg conj (V_mir x n); /-> this : (starRingEnd ℂ) ((starRingEnd ℂ) (TBG.V x (mir n))) = (starRingEnd ℂ) (TBG.V (fun n => (starRingEnd ℂ) (x (mir n))) n) -/ simpa [h.m] using this⟩
lemma zz_symm : Symm om zz :=
  ⟨fun n => by simp [zz, rot]; linear_combination (-n.2 : ℂ) * om_sq, fun n => by simp [zz, mir, om_conj]; /-> ⊢ ↑n.1 + ↑n.2 + -(↑n.2 * (1 + om)) = ↑n.1 + ↑n.2 * (1 + (-1 - om)) -/ ring⟩

/-- Bounded amplitudes on the Γ point's momenta, in one symmetry sector. -/
structure Sec (c : ℂ) (x : G → ℂ) : Prop extends Symm c x where
  b : Bdd x
  s : ∀ n, ¬C1 n → x n = 0
lemma Sec.add {c x y} (hx : Sec c x) (hy : Sec c y) : Sec c fun n => x n + y n :=
  ⟨⟨fun n => by rw [hx.r, hy.r]; ring, fun n => by simp [hx.m, hy.m]⟩, hx.b.add hy.b, fun n h => by simp [hx.s n h, hy.s n h]⟩
lemma Sec.smul {c x} (hx : Sec c x) (a : ℝ) : Sec c fun n => a * x n :=
  ⟨⟨fun n => by rw [hx.r]; ring, fun n => by simp [hx.m]⟩, hx.b.mul _, fun n h => by simp [hx.s n h]⟩
lemma Sec.sub {c x y} (hx : Sec c x) (hy : Sec c y) : Sec c fun n => x n - y n := by
  simpa [sub_eq_add_neg] using hx.add (hy.smul (-1))

def symOp (c : ℂ) (w : G → ℂ) (n : G) : ℂ :=
  w n + c ^ 2 * w (rot n) + c * w (rot (rot n)) +
    (conj (w (mir n)) + c ^ 2 * conj (w (mir (rot n))) + c * conj (w (mir (rot (rot n)))))

lemma oms_cube (s : ℕ) : (om ^ s) ^ 3 = 1 := by rw [pow_right_comm, om_cube, one_pow]
lemma oms_conj (s : ℕ) : conj (om ^ s) = (om ^ s) ^ 2 := by rw [map_pow, pow_right_comm, om_conj, om_sq]

lemma symOp_sec (s : ℕ) {w} (hb : Bdd w) (hs : ∀ n, ¬C1 n → w n = 0) : Sec (om ^ s) (symOp (om ^ s) w) := by
  have h3 := oms_cube s
  --> h3 : (om ^ s) ^ 3 = 1
  have hc := oms_conj s
  --> hc : (starRingEnd ℂ) (om ^ s) = (om ^ s) ^ 2
  generalize om ^ s = c at *
  --> c : ℂ;  h3 : c ^ 3 = 1;  hc : (starRingEnd ℂ) c = c ^ 2  ⊢ Sec c (symOp c w)
  have h4 : c ^ 4 = c := by linear_combination c * h3
  refine ⟨⟨fun n => ?_, fun n => ?_⟩, ?_, fun n h => ?_⟩
  --> n : G  ⊢ symOp c w (rot n) = c * symOp c w n
  · simp only [symOp, rot3]; ring_nf; simp only [h3]; /-> ⊢ w (rot n) + c * w n + c * (starRingEnd ℂ) (w (mir n)) + c ^ 2 * w (rot (rot n)) + c ^ 2 * (starRingEnd ℂ) (w (mir (rot (rot n)))) + (starRingEnd ℂ) (w (mir (rot n))) = w (rot n) * 1 + c * w n + c * (starRingEnd ℂ) (w (mir n)) + c ^ 2 * w (rot (rot n)) + c ^ 2 * (starRingEnd ℂ) (w (mir (rot (rot n)))) + 1 * (starRingEnd ℂ) (w (mir (rot n))) -/ ring
  --> n : G  ⊢ symOp c w (mir n) = (starRingEnd ℂ) (symOp c w n)
  · simp only [symOp, rot3, rot_mir, mir2, map_add, map_mul, map_pow, hc, Complex.conj_conj]; ring_nf; simp only [h4]; /-> ⊢ w (mir n) + c * w (mir (rot n)) + c * (starRingEnd ℂ) (w (rot n)) + c ^ 2 * w (mir (rot (rot n))) + c ^ 2 * (starRingEnd ℂ) (w (rot (rot n))) + (starRingEnd ℂ) (w n) = w (mir n) + c ^ 2 * w (mir (rot (rot n))) + c ^ 2 * (starRingEnd ℂ) (w (rot (rot n))) + c * w (mir (rot n)) + c * (starRingEnd ℂ) (w (rot n)) + (starRingEnd ℂ) (w n) -/ ring
  --> ⊢ Bdd (symOp c w)
  · exact ((hb.add ((hb.comp _).mul _)).add ((hb.comp _).mul _)).add
      (((hb.comp _).cj.add ((hb.comp _).cj.mul _)).add ((hb.comp _).cj.mul _))
  --> n : G;  h : ¬C1 n  ⊢ symOp c w n = 0
  · simp only [symOp, hs, C1_rot, C1_mir, h, not_false_eq_true]; /-> ⊢ 0 + c ^ 2 * 0 + c * 0 + ((starRingEnd ℂ) 0 + c ^ 2 * (starRingEnd ℂ) 0 + c * (starRingEnd ℂ) 0) = 0 -/ simp

def Null (l : ℝ) (x : G → ℂ) : Prop := ∀ n, zz n * x n = l * V x n
lemma Null.add {l x y} (hx : Null l x) (hy : Null l y) : Null l fun n => x n + y n := fun n => by
  --> ⊢ zz n * (fun n => x n + y n) n = ↑l * V (fun n => x n + y n) n
  rw [V_add]; /-> ⊢ zz n * (fun n => x n + y n) n = ↑l * (V x n + V y n) -/ linear_combination hx n + hy n
lemma Null.mul {l x} (hx : Null l x) (c : ℂ) : Null l fun n => c * x n := fun n => by
  --> ⊢ zz n * (fun n => c * x n) n = ↑l * V (fun n => c * x n) n
  rw [V_mul]; /-> ⊢ zz n * (fun n => c * x n) n = ↑l * (c * V x n) -/ linear_combination c * hx n
lemma Null.rot {l x} (hx : Null l x) : Null l fun n => x (rot n) := fun n => by
  --> ⊢ zz n * (fun n => x (TBG.rot n)) n = ↑l * V (fun n => x (TBG.rot n)) n
  have := hx (TBG.rot n)
  --> this : zz (TBG.rot n) * x (TBG.rot n) = ↑l * V x (TBG.rot n)
  rw [V_rot, zz_symm.r] at this
  --> this : om * zz n * x (TBG.rot n) = ↑l * (om * V (fun n => x (TBG.rot n)) n)
  apply mul_left_cancel₀ om_ne; /-> ⊢ om * (zz n * (fun n => x (TBG.rot n)) n) = om * (↑l * V (fun n => x (TBG.rot n)) n) -/ linear_combination this
lemma Null.mir {l x} (hx : Null l x) : Null l fun n => conj (x (mir n)) := fun n => by
  --> ⊢ zz n * (fun n => (starRingEnd ℂ) (x (TBG.mir n))) n = ↑l * V (fun n => (starRingEnd ℂ) (x (TBG.mir n))) n
  simpa [V_mir, zz_symm.m] using congrArg conj (hx (TBG.mir n))

lemma Null.sector {l x} (hx : Null l x) (hb : Bdd x) {n} (hn : C1 n) (h0 : x n ≠ 0) :
    ∃ s < 3, ∃ y, Sec (om ^ s) y ∧ Null l y ∧ ∃ n, y n ≠ 0 := by
  obtain ⟨y, hy, hb, hs, h0⟩ : ∃ y, Null l y ∧ Bdd y ∧ (∀ n, ¬C1 n → y n = 0) ∧ y n ≠ 0 := by
    refine ⟨fun n => if C1 n then x n else 0, fun n => ?_, ?_, fun n h => if_neg h, by simpa only [if_pos hn]⟩
    --> hn : C1 n✝;  h0 : x n✝ ≠ 0
    --> ⊢ zz n * (fun n => if C1 n then x n else 0) n = ↑l * V (fun n => if C1 n then x n else 0) n
    · simp only [V, C1_off]
      --> ⊢ (zz n * if C1 n then x n else 0) = ↑l * ∑ x_1, cf x_1 * if C1 n then x (-n + off x_1) else 0
      split_ifs
      --> ⊢ zz n * x n = ↑l * ∑ x_1, cf x_1 * x (-n + off x_1)
      · exact hx n
      --> h✝ : ¬C1 n  ⊢ zz n * 0 = ↑l * ∑ x, cf x * 0
      · simp
    --> ⊢ Bdd fun n => if C1 n then x n else 0
    · obtain ⟨M, h⟩ := hb
      --> M : ℝ;  h : ∀ (n : G), ‖x n‖ ≤ M
      exact ⟨M, fun n => le_trans (by dsimp only; split_ifs <;> simp) (h n)⟩
  by_contra! hno
  --> hno : ∀ s < 3, ∀ (y : G → ℂ), Sec (om ^ s) y → Null l y → ∀ (n : G), y n = 0  ⊢ False
  have key : ∀ s < 3, ∀ u, symOp (om ^ s) (fun n => u * y n) n = 0 := fun s h u =>
    have h1 := hy.mul u
    hno s h _ (symOp_sec s (hb.mul u) fun n h => by simp [hs n h])
      (((h1.add (h1.rot.mul _)).add (h1.rot.rot.mul _)).add ((h1.mir.add (h1.mir.rot.mul _)).add (h1.mir.rot.rot.mul _))) n
  have k2 : ∀ u, u * y n + conj (u * y (TBG.mir n)) = 0 := fun u => by
    --> u : ℂ  ⊢ u * y n + (starRingEnd ℂ) (u * y (TBG.mir n)) = 0
    have a := key 0 (by norm_num) u
    --> a : symOp (om ^ 0) (fun n => u * y n) n = 0
    have b := key 1 (by norm_num) u
    --> b : symOp (om ^ 1) (fun n => u * y n) n = 0
    have c := key 2 (by norm_num) u
    --> c : symOp (om ^ 2) (fun n => u * y n) n = 0
    rw [symOp] at a b c
    --> a : u * y n + (om ^ 0) ^ 2 * (u * y (TBG.rot n)) + om ^ 0 * (u * y (TBG.rot (TBG.rot n))) + ((starRingEnd ℂ) (u * y (TBG.mir n)) + (om ^ 0) ^ 2 * (starRingEnd ℂ) (u * y (TBG.mir (TBG.rot n))) + om ^ 0 * (starRingEnd ℂ) (u * y (TBG.mir (TBG.rot (TBG.rot n))))) = 0
    --> b : u * y n + (om ^ 1) ^ 2 * (u * y (TBG.rot n)) + om ^ 1 * (u * y (TBG.rot (TBG.rot n))) + ((starRingEnd ℂ) (u * y (TBG.mir n)) + (om ^ 1) ^ 2 * (starRingEnd ℂ) (u * y (TBG.mir (TBG.rot n))) + om ^ 1 * (starRingEnd ℂ) (u * y (TBG.mir (TBG.rot (TBG.rot n))))) = 0
    --> c : u * y n + (om ^ 2) ^ 2 * (u * y (TBG.rot n)) + om ^ 2 * (u * y (TBG.rot (TBG.rot n))) + ((starRingEnd ℂ) (u * y (TBG.mir n)) + (om ^ 2) ^ 2 * (starRingEnd ℂ) (u * y (TBG.mir (TBG.rot n))) + om ^ 2 * (starRingEnd ℂ) (u * y (TBG.mir (TBG.rot (TBG.rot n))))) = 0
    rw [show (om ^ 2) ^ 2 = om by linear_combination om * om_cube] at c
    --> c : u * y n + om * (u * y (TBG.rot n)) + … + ((starRingEnd ℂ) (u * y (TBG.mir n)) + om * … + …) = 0
    simp only [pow_one, om_sq] at b c
    --> b : u * y n + (-1 - om) * (u * y (TBG.rot n)) + om * (u * y (TBG.rot (TBG.rot n))) + ((starRingEnd ℂ) (u * y (TBG.mir n)) + (-1 - om) * … + om * …) = 0
    --> c : u * y n + om * (u * y (TBG.rot n)) + (-1 - om) * (u * y (TBG.rot (TBG.rot n))) + (… + (-1 - om) * …) = 0
    linear_combination (a + b + c) / 3
  have a := k2 1
  --> a : 1 * y n + (starRingEnd ℂ) (1 * y (TBG.mir n)) = 0
  have b := k2 Complex.I
  --> b : Complex.I * y n + (starRingEnd ℂ) (Complex.I * y (TBG.mir n)) = 0
  simp only [map_mul, Complex.conj_I, map_one] at a b
  --> a : 1 * y n + 1 * (starRingEnd ℂ) (y (TBG.mir n)) = 0
  --> b : Complex.I * y n + -Complex.I * (starRingEnd ℂ) (y (TBG.mir n)) = 0
  exact mul_ne_zero Complex.I_ne_zero h0 (by linear_combination (Complex.I * a + b) / 2)

lemma Sol.restrict {α k ψ φ} (h : Sol α k ψ φ) (c : ℤ) :
    Sol α k (fun n => if (n.1 - n.2 - c) % 3 = 0 then ψ n else 0) (fun n => if (n.1 - n.2 - c) % 3 = 1 then φ n else 0) := by
  obtain ⟨a, ha⟩ := h.b1; obtain ⟨b, hb⟩ := h.b2
  --> a : ℝ;  ha : ∀ (n : G), ‖ψ n‖ ≤ a;  b : ℝ;  hb : ∀ (n : G), ‖φ n‖ ≤ b
  refine ⟨⟨a, fun n => le_trans (by dsimp only; split_ifs <;> simp) (ha n)⟩,
    ⟨b, fun n => le_trans (by dsimp only; split_ifs <;> simp) (hb n)⟩, fun n => ?_, fun n => ?_⟩
  --> n : G
  --> ⊢ ((k + zz n) * …) = α * ∑ e, cf e * if ((n + -off e).1 - (n + -off e).2 - c) % 3 = 1 then φ (n + -off e) else 0
  · have : ∀ e, ((n + -off e).1 - (n + -off e).2 - c) % 3 = 1 ↔ (n.1 - n.2 - c) % 3 = 0 := fun e => by
      --> e : Fin 6  ⊢ ((n + -off e).1 - (n + -off e).2 - c) % 3 = 1 ↔ (n.1 - n.2 - c) % 3 = 0
      have := off_cls e
      --> this : ((off e).1 - (off e).2) % 3 = 2
      simp only [Prod.fst_add, Prod.snd_add, Prod.fst_neg, Prod.snd_neg]; /-> ⊢ (n.1 + -(off e).1 - (n.2 + -(off e).2) - c) % 3 = 1 ↔ (n.1 - n.2 - c) % 3 = 0 -/ omega
    simp only [this]
    --> ⊢ … = α * ∑ x, cf x * if (n.1 - n.2 - c) % 3 = 0 then φ (n + -off x) else 0
    split_ifs
    --> h✝ : (n.1 - n.2 - c) % 3 = 0  ⊢ (k + zz n) * ψ n = α * ∑ x, cf x * φ (n + -off x)
    · exact h.e1 n
    --> h✝ : ¬(n.1 - n.2 - c) % 3 = 0  ⊢ (k + zz n) * 0 = α * ∑ x, cf x * 0
    · simp
  --> n : G
  --> ⊢ ((k + zz n) * …) = -α * ∑ e, cf e * if ((n + off e).1 - (n + off e).2 - c) % 3 = 0 then ψ (n + off e) else 0
  · have : ∀ e, ((n + off e).1 - (n + off e).2 - c) % 3 = 0 ↔ (n.1 - n.2 - c) % 3 = 1 := fun e => by
      --> e : Fin 6  ⊢ ((n + off e).1 - (n + off e).2 - c) % 3 = 0 ↔ (n.1 - n.2 - c) % 3 = 1
      have := off_cls e
      --> this : ((off e).1 - (off e).2) % 3 = 2
      simp only [Prod.fst_add, Prod.snd_add]; /-> ⊢ (n.1 + (off e).1 - (n.2 + (off e).2) - c) % 3 = 0 ↔ (n.1 - n.2 - c) % 3 = 1 -/ omega
    simp only [this]
    --> ⊢ … = -α * ∑ x, cf x * if (n.1 - n.2 - c) % 3 = 1 then ψ (n + off x) else 0
    split_ifs
    --> h✝ : (n.1 - n.2 - c) % 3 = 1  ⊢ (k + zz n) * φ n = -α * ∑ x, cf x * ψ (n + off x)
    · exact h.e2 n
    --> h✝ : ¬(n.1 - n.2 - c) % 3 = 1  ⊢ (k + zz n) * 0 = -α * ∑ x, cf x * 0
    · simp

theorem gamma_of_magic {α : ℝ} (hα : 0 < α) (h : IsMagic α) :
    ∃ l, |l| = α ∧ ∃ s < 3, ∃ y, Sec (om ^ s) y ∧ Null l y ∧ ∃ n, y n ≠ 0 := by
  have h := (magic_iff hα.ne').1 h
  --> h : ∀ (k : ℂ), ∃ ψ φ, Sol (↑α) k ψ φ ∧ ∃ n, ψ n ≠ 0
  have get : ∀ (k : ℂ) (c : ℤ), ∃ m ψ φ, Sol α (k + zz m) ψ φ ∧ ψ (c, 0) ≠ 0 ∧ ∀ n, ψ n ≠ 0 → (n.1 - n.2 - c) % 3 = 0 := by
    intro k c
    --> k : ℂ;  c : ℤ
    obtain ⟨ψ, φ, S, n, hn⟩ := h k
    --> ψ φ : G → ℂ;  S : Sol (↑α) k ψ φ;  n : G;  hn : ψ n ≠ 0
    exact ⟨n - (c, 0), _, _, (S.shift _).restrict c, by simpa using hn, fun m hm => (ite_ne_right_iff.1 hm).1⟩
  have nz : ∀ (n : G) (r : ℝ), 0 < r → r < 1 → zz n ≠ r := fun n r a b h => by
    --> n : G;  r : ℝ;  a : 0 < r;  b : r < 1;  h : zz n = ↑r  ⊢ False
    rw [← (zz_real h).2] at a b
    --> a : 0 < ↑n.1;  b : ↑n.1 < 1
    norm_cast at a b; /-> a : 0 < n.1;  b : n.1 < 1 -/ omega
  obtain ⟨m1, ψ1, φ1, S1, h1, s1⟩ := get (1 / 4) 0
  --> m1 : G;  ψ1 φ1 : G → ℂ;  S1 : Sol (↑α) (1 / 4 + zz m1) ψ1 φ1;  h1 : ψ1 (0, 0) ≠ 0
  --> s1 : ∀ (n : G), ψ1 n ≠ 0 → (n.1 - n.2 - 0) % 3 = 0
  obtain ⟨m2, ψ2, φ2, S2, h2, s2⟩ := get (1 / 2) 1
  --> m2 : G;  ψ2 φ2 : G → ℂ;  S2 : Sol (↑α) (1 / 2 + zz m2) ψ2 φ2;  h2 : ψ2 (1, 0) ≠ 0
  --> s2 : ∀ (n : G), ψ2 n ≠ 0 → (n.1 - n.2 - 1) % 3 = 0
  obtain ⟨ψ, φ, S, m, n, hm, a, b⟩ := transfer (k := 0) (by simpa using hα.ne') S1 S2
    (fun m => wronskian S1 S2 m fun h => nz (-(m1 + m2 + m)) (3 / 4) (by norm_num) (by norm_num)
      (by simp only [zz_neg, zz_add]; push_cast; linear_combination -h)) h1 h2
    (fun m h => nz (m - m1) (1 / 4) (by norm_num) (by norm_num) (by rw [zz_sub]; push_cast; /-> m : G;  h : 0 - (1 / 4 + zz m1) + zz m = 0  ⊢ zz m - zz m1 = 1 / 4 -/ linear_combination h))
    (fun m h => nz (m - m2) (1 / 2) (by norm_num) (by norm_num) (by rw [zz_sub]; push_cast; /-> m : G;  h : 0 - (1 / 2 + zz m2) + zz m = 0  ⊢ zz m - zz m2 = 1 / 2 -/ linear_combination h))
    (fun m _ h => nz (m1 + m - m2 - (1, 0)) (1 / 4) (by norm_num) (by norm_num) (by rw [zz_sub, zz_sub, zz_add]; push_cast; /-> m : G;  x✝ : ψ1 m ≠ 0;  h : 1 / 4 + zz m1 + zz m = 1 / 2 + zz m2 + zz (1, 0)  ⊢ zz m1 + zz m - zz m2 - zz (1, 0) = 1 / 4 -/ linear_combination h))
  --> ψ φ : G → ℂ;  S : Sol (↑α) 0 ψ φ;  m n : G;  hm : ψ m ≠ 0;  a : ψ1 n ≠ 0;  b : ψ2 (m - n) ≠ 0
  have hc : C1 m := by
    have a := s1 _ a; have b := s2 _ b
    --> a : (n.1 - n.2 - 0) % 3 = 0;  b : ((m - n).1 - (m - n).2 - 1) % 3 = 0
    simp only [C1, Prod.fst_sub, Prod.snd_sub] at b ⊢; /-> b : (m.1 - n.1 - (m.2 - n.2) - 1) % 3 = 0  ⊢ (m.1 - m.2) % 3 = 1 -/ omega
  obtain ⟨u, hu, h0⟩ : ∃ u : ℝ, |u| = 1 ∧ ψ m + u * φ (-m) ≠ 0 := by
    by_contra! hh
    --> hh : ∀ (u : ℝ), |u| = 1 → ψ m + ↑u * φ (-m) = 0  ⊢ False
    have a := hh 1 (by simp); have b := hh (-1) (by simp)
    --> a : ψ m + ↑1 * φ (-m) = 0;  b : ψ m + ↑(-1) * φ (-m) = 0
    push_cast at a b
    --> a : ψ m + 1 * φ (-m) = 0;  b : ψ m + -1 * φ (-m) = 0
    exact hm (by linear_combination (a + b) / 2)
  refine ⟨u * α, by simp [hu, hα.le], Null.sector (x := fun n => ψ n + u * φ (-n)) (fun n => ?_) (S.b1.add ((S.b2.comp _).mul _)) hc h0⟩
  --> a : ψ1 n✝ ≠ 0;  b : ψ2 (m - n✝) ≠ 0
  --> ⊢ zz n * (fun n => ψ n + ↑u * φ (-n)) n = ↑(u * α) * V (fun n => ψ n + ↑u * φ (-n)) n
  have hu : (u : ℂ) ^ 2 = 1 := by norm_cast; /-> ⊢ u ^ 2 = 1 -/ rw [← sq_abs, hu, one_pow]
  have b := S.e2 (-n)
  --> b : (0 + zz (-n)) * φ (-n) = -↑α * ∑ e, cf e * ψ (-n + off e)
  rw [zz_neg] at b
  --> b : (0 + -zz n) * φ (-n) = -↑α * ∑ e, cf e * ψ (-n + off e)
  rw [V_add, V_mul]
  --> ⊢ zz n * (fun n => ψ n + ↑u * φ (-n)) n = ↑(u * α) * (V ψ n + ↑u * V (fun n => φ (-n)) n)
  simp only [V, neg_add, neg_neg, Complex.ofReal_mul]
  --> ⊢ zz n * (ψ n + ↑u * φ (-n)) = ↑u * ↑α * (∑ e, cf e * ψ (-n + off e) + ↑u * ∑ x, cf x * φ (n + -off x))
  linear_combination S.e1 n - u * b - (α * ∑ e, cf e * φ (n + -off e)) * hu

open BoundedContinuousFunction in
/-- The Fredholm alternative for `d · V` in a symmetry sector. -/
lemma fredholm (c : ℂ) (P : Prop) {d y : G → ℂ} (hd : Tendsto d cofinite (𝓝 0)) (sd : Symm om⁻¹ d)
    (hy : Bdd y) (sy : Symm c y) (py : ∀ n, ¬(C1 n ↔ P) → y n = 0) :
    ∃ x, Bdd x ∧ Symm c x ∧ (∀ n, ¬(C1 n ↔ P) → x n = 0) ∧
      (((∃ n, x n ≠ 0) ∧ ∀ n, x n = d n * V x n) ∨ ∀ n, x n = d n * V x n + y n) := by
  let S : Submodule ℝ (G →ᵇ ℂ) :=
    { carrier := {x | (∀ n, x (rot n) = c * x n) ∧ (∀ n, x (mir n) = conj (x n)) ∧ ∀ n, ¬(C1 n ↔ P) → x n = 0}
      add_mem' := fun a b => ⟨fun n => by simp [a.1, b.1, mul_add], fun n => by simp [a.2.1, b.2.1],
        fun n h => by simp [a.2.2 n h, b.2.2 n h]⟩
      zero_mem' := by simp
      smul_mem' := fun r x a => ⟨fun n => by simp [a.1, mul_left_comm], fun n => by simp [a.2.1], fun n h => by simp [a.2.2 n h]⟩ }
  have hS : IsClosed (S : Set (G →ᵇ ℂ)) := by
    change IsClosed {x : G →ᵇ ℂ | _ ∧ _ ∧ _}
    --> ⊢ IsClosed {x | (∀ (n : G), x (rot n) = c * x n) ∧ (∀ (n : G), x (mir n) = (starRingEnd ℂ) (x n)) ∧ ∀ (n : G), ¬(C1 n ↔ P) → x n = 0}
    simp only [Set.ofPred_and, Set.ofPred_forall]
    --> ⊢ IsClosed ((⋂ i, {x | x (rot i) = c * x i}) ∩ ((⋂ i, {x | x (mir i) = (starRingEnd ℂ) (x i)}) ∩ ⋂ i, ⋂ (_ : ¬(C1 i ↔ P)), {x | x i = 0}))
    exact (isClosed_iInter fun n => isClosed_eq (by fun_prop) (by fun_prop)).inter
      ((isClosed_iInter fun n => isClosed_eq (by fun_prop) (by fun_prop)).inter
        (isClosed_iInter fun n => isClosed_iInter fun _ => isClosed_eq (by fun_prop) (by fun_prop)))
  have : CompleteSpace S := hS.completeSpace_coe
  obtain ⟨D, hD⟩ := hd.norm.bddAbove_range_of_cofinite
  --> D : ℝ;  hD : D ∈ upperBounds (Set.range fun x => ‖d x‖)
  have hb : ∀ (x : G →ᵇ ℂ) n, ‖d n * V x n‖ ≤ D * vn * ‖x‖ := fun x n =>
    (norm_mul_le_of_le (hD ⟨n, rfl⟩) (V_le x.norm_coe_le_norm n)).trans_eq (by ring)
  let K : (G →ᵇ ℂ) →L[ℝ] (G →ᵇ ℂ) := LinearMap.mkContinuous
    { toFun := fun x => ofNormedAddCommGroupDiscrete (fun n => d n * V x n) _ (hb x)
      map_add' := fun a b => by
        --> a b : G →ᵇ ℂ
        --> ⊢ ofNormedAddCommGroupDiscrete (fun n => d n * V (⇑(a + b)) n) (D * vn * ‖a + b‖) ⋯ = ofNormedAddCommGroupDiscrete (fun n => d n * V (⇑a) n) (D * vn * ‖a‖) ⋯ + ofNormedAddCommGroupDiscrete (fun n => d n * V (⇑b) n) (D * vn * ‖b‖) ⋯
        ext1 n; change d n * V (fun n => a n + b n) n = d n * V a n + d n * V b n; /-> n : G -/ rw [V_add, mul_add]
      map_smul' := fun r a => by
        --> r : ℝ;  a : G →ᵇ ℂ
        --> ⊢ ofNormedAddCommGroupDiscrete (fun n => d n * V (⇑(r • a)) n) (D * vn * ‖r • a‖) ⋯ = (RingHom.id ℝ) r • ofNormedAddCommGroupDiscrete (fun n => d n * V (⇑a) n) (D * vn * ‖a‖) ⋯
        ext1 n; change d n * V (fun n => r • a n) n = r • (d n * V a n); simp only [Complex.real_smul, V_mul]; ring }
    (D * vn) fun x => norm_le_of_nonempty.2 (hb x)
  have Kx : ∀ x n, K x n = d n * V x n := fun _ _ => rfl
  have hK : IsCompactOperator K := by
    refine isClosed_setOfPred_isCompactOperator.closure_subset (a := K) (Metric.mem_closure_iff.2 fun ε hε => ?_)
    --> ε : ℝ;  hε : ε > 0  ⊢ ∃ b ∈ {f | IsCompactOperator ⇑f}, dist K b < ε
    have vp := vn_pos
    --> vp : 0 < vn
    have hf := eventually_cofinite.1 ((tendsto_zero_iff_norm_tendsto_zero.1 hd).eventually
      (gt_mem_nhds (show 0 < ε / 2 / vn by positivity)))
    --> hf : {x | ¬‖d x‖ < ε / 2 / vn}.Finite
    let δ : G → G →ᵇ ℂ := fun m => ofNormedAddCommGroupDiscrete (fun n => if n = m then 1 else 0) 1 fun n => by split_ifs <;> simp
    let T : G → (G →ᵇ ℂ) →L[ℝ] (G →ᵇ ℂ) := fun m => ((evalCLM ℝ m).comp K).smulRight (δ m)
    refine ⟨∑ m ∈ hf.toFinset, T m, (compactOperator (RingHom.id ℝ) _ _).sum_mem fun m _ => ?_, ?_⟩
    --> m : G;  x✝ : m ∈ hf.toFinset  ⊢ T m ∈ compactOperator (RingHom.id ℝ) (G →ᵇ ℂ) (G →ᵇ ℂ)
    · exact (isCompactOperator_of_locallyCompactSpace_dom ((evalCLM ℝ m).comp K)).continuous_comp
        (g := fun z : ℂ => z • δ m) (by fun_prop)
    --> ⊢ dist K (∑ m ∈ hf.toFinset, T m) < ε
    · rw [dist_eq_norm]
      --> ⊢ ‖K - ∑ m ∈ hf.toFinset, T m‖ < ε
      refine (ContinuousLinearMap.opNorm_le_bound _ (half_pos hε).le fun x => norm_le_of_nonempty.2 fun n => ?_).trans_lt (half_lt_self hε)
      --> x : G →ᵇ ℂ;  n : G  ⊢ ‖((K - ∑ m ∈ hf.toFinset, T m) x) n‖ ≤ ε / 2 * ‖x‖
      have : (K - ∑ m ∈ hf.toFinset, T m) x n = K x n - if n ∈ hf.toFinset then K x n else 0 := by simp [T, δ]
      rw [this]
      --> ⊢ ‖(K x) n - if n ∈ hf.toFinset then (K x) n else 0‖ ≤ ε / 2 * ‖x‖
      split_ifs with h
      --> h : n ∈ hf.toFinset  ⊢ ‖(K x) n - (K x) n‖ ≤ ε / 2 * ‖x‖
      · simp only [sub_self, norm_zero]; /-> ⊢ 0 ≤ ε / 2 * ‖x‖ -/ positivity
      --> h : n ∉ hf.toFinset  ⊢ ‖(K x) n - 0‖ ≤ ε / 2 * ‖x‖
      · rw [sub_zero, Kx]
        --> ⊢ ‖d n * V (⇑x) n‖ ≤ ε / 2 * ‖x‖
        exact (norm_mul_le_of_le (le_of_lt (by simpa using h : _ < ε / 2 / vn)) (V_le x.norm_coe_le_norm n)).trans_eq (by field_simp)
  have hKS : ∀ x ∈ S, K x ∈ S := fun x hx => by
    --> x : G →ᵇ ℂ;  hx : x ∈ S  ⊢ K x ∈ S
    have := sd.mul (Symm.V ⟨hx.1, hx.2.1⟩)
    --> this : Symm (om⁻¹ * (om * c)) fun n => d n * V (⇑x) n
    rw [inv_mul_cancel_left₀ om_ne] at this
    --> this : Symm c fun n => d n * V (⇑x) n
    refine ⟨this.r, this.m, fun n h => ?_⟩
    --> n : G;  h : ¬(C1 n ↔ P)  ⊢ (K x) n = 0
    have : ∀ e, x (-n + off e) = 0 := fun e => hx.2.2 _ (by rwa [C1_off])
    simp [Kx, V, this]
  have hK' : IsCompactOperator (K.restrict hKS) := hK.restrict (f := K.toLinearMap) hKS hS
  have bd : ∀ x : G →ᵇ ℂ, Bdd x := fun x => ⟨_, x.norm_coe_le_norm⟩
  rcases hK'.hasEigenvalue_or_mem_resolventSet one_ne_zero with h | h
  --> h : Module.End.HasEigenvalue (↑(K.restrict hKS)) 1
  · obtain ⟨x, hx⟩ := h.exists_hasEigenvector
    --> x : ↥S;  hx : Module.End.HasEigenvector (↑(K.restrict hKS)) 1 x
    refine ⟨x.1, bd _, ⟨x.2.1, x.2.2.1⟩, x.2.2.2, .inl ⟨?_, fun n => ?_⟩⟩
    --> ⊢ ∃ n, ↑x n ≠ 0
    · by_contra! h0
      --> h0 : ∀ (n : G), ↑x n = 0  ⊢ False
      exact hx.2 (Subtype.ext (BoundedContinuousFunction.ext h0))
    --> n : G  ⊢ ↑x n = d n * V (⇑↑x) n
    · have := hx.apply_eq_smul
      --> this : ↑(K.restrict hKS) x = 1 • x
      rw [one_smul] at this
      --> this : ↑(K.restrict hKS) x = x
      exact (congrArg (fun x : S => x.1 n) this).symm
  --> h : 1 ∈ resolventSet ℝ (K.restrict hKS)
  · obtain ⟨M, hM⟩ := hy
    --> M : ℝ;  hM : ∀ (n : G), ‖y n‖ ≤ M
    obtain ⟨x, hx⟩ := (ContinuousLinearMap.isUnit_iff_bijective.1 h).2 ⟨ofNormedAddCommGroupDiscrete y M hM, sy.r, sy.m, py⟩
    --> x : ↥S
    --> hx : ((algebraMap ℝ (↥S →L[ℝ] ↥S)) 1 - K.restrict hKS) x = ⟨ofNormedAddCommGroupDiscrete y M hM, ⋯⟩
    refine ⟨x.1, bd _, ⟨x.2.1, x.2.2.1⟩, x.2.2.2, .inr fun n => ?_⟩
    --> n : G  ⊢ ↑x n = d n * V (⇑↑x) n + y n
    rw [map_one] at hx
    --> hx : (1 - K.restrict hKS) x = ⟨ofNormedAddCommGroupDiscrete y M hM, ⋯⟩
    have : x.1 n - d n * V x.1 n = y n := congrArg (fun x : S => x.1 n) hx
    linear_combination this

lemma Symm.inv {c x} (h : Symm c x) (l : ℝ) : Symm c⁻¹ fun n => l * (x n)⁻¹ :=
  ⟨fun n => by rw [h.r, mul_inv]; ring, fun n => by simp [h.m]⟩

/-- The zero mode at the Dirac points, which symmetry protects at every coupling. -/
lemma protected_state (l : ℝ) : ∃ x, Bdd x ∧ Null l x ∧ (∀ n, C1 n → x n = 0) ∧ ∃ n, x n ≠ 0 := by
  have z0 : zz 0 = 0 := by simp [zz]
  obtain ⟨x, hb, hs, hp, h⟩ := fredholm 1 False (y := fun n => if zz n = 0 then 1 else 0)
    (by simpa using (inv_tendsto 0).const_mul (l : ℂ)) (zz_symm.inv l) ⟨1, fun n => by dsimp only; /-> n : G  ⊢ ‖if zz n = 0 then 1 else 0‖ ≤ 1 -/ split_ifs <;> simp⟩
    ⟨fun n => by simp [zz_symm.r, om_ne], fun n => by simp [zz_symm.m]⟩
    (fun n h => if_neg fun h0 => by simp [zz_eq_zero h0, C1] at h)
  --> x : G → ℂ;  hb : Bdd x;  hs : Symm 1 x;  hp : ∀ (n : G), ¬(C1 n ↔ False) → x n = 0
  --> h : ((∃ n, x n ≠ 0) ∧ ∀ (n : G), x n = ↑l * (zz n)⁻¹ * V x n) ∨ ∀ (n : G), x n = ↑l * (zz n)⁻¹ * V x n + if zz n = 0 then 1 else 0
  have v0 : V x 0 = 0 := by
    have : V x 0 = om * 1 * V x 0 := hs.V.r 0
    linear_combination (om + 2) / 3 * this + V x 0 / 3 * om_sq
  refine ⟨x, hb, fun n => ?_, fun n h => hp n (by simpa using h), ?_⟩
  --> n : G  ⊢ zz n * x n = ↑l * V x n
  · by_cases hn : zz n = 0
    --> hn : zz n = 0
    · simp [zz_eq_zero hn, v0, z0]
    --> hn : ¬zz n = 0
    · rcases h with h | h
      --> h : (∃ n, x n ≠ 0) ∧ ∀ (n : G), x n = ↑l * (zz n)⁻¹ * V x n
      · rw [h.2]; /-> ⊢ zz n * (↑l * (zz n)⁻¹ * V x n) = ↑l * V x n -/ field_simp
      --> h : ∀ (n : G), x n = ↑l * (zz n)⁻¹ * V x n + if zz n = 0 then 1 else 0
      · rw [h, if_neg hn]; field_simp; /-> ⊢ ↑l * V x n + zz n * 0 = ↑l * V x n -/ ring
  --> ⊢ ∃ n, x n ≠ 0
  · rcases h with h | h
    --> h : (∃ n, x n ≠ 0) ∧ ∀ (n : G), x n = ↑l * (zz n)⁻¹ * V x n
    · exact h.1
    --> h : ∀ (n : G), x n = ↑l * (zz n)⁻¹ * V x n + if zz n = 0 then 1 else 0
    · exact ⟨0, by rw [h]; /-> ⊢ (↑l * (zz 0)⁻¹ * V x 0 + if zz 0 = 0 then 1 else 0) ≠ 0 -/ simp [z0]⟩

theorem magic_of_gamma {l : ℝ} (hl : l ≠ 0) {c w} (hw : Sec c w) (hn : Null l w) {n1} (h1 : w n1 ≠ 0) : IsMagic |l| := by
  obtain ⟨u, sol⟩ : ∃ u : ℂ, ∀ x, Bdd x → Null l x → Sol (|l| : ℝ) 0 x fun n => u * x (-n) := by
    obtain ⟨u, a, b⟩ : ∃ u : ℂ, (|l| : ℝ) * u = l ∧ (|l| : ℝ) = u * l := by
      rcases abs_choice l with h | h
      --> h : |l| = l
      · exact ⟨1, by simp [h]⟩
      --> h : |l| = -l
      · exact ⟨-1, by simp [h]⟩
    refine ⟨u, fun x hb hx => ⟨hb, (hb.comp _).mul _, fun n => ?_, fun n => ?_⟩⟩
    --> x : G → ℂ;  hb : Bdd x;  hx : Null l x;  n : G
    --> ⊢ (0 + zz n) * x n = ↑|l| * ∑ e, cf e * (u * x (-(n + -off e)))
    · rw [zero_add, hx n, ← a]
      --> ⊢ ↑|l| * u * V x n = ↑|l| * ∑ e, cf e * (u * x (-(n + -off e)))
      simp only [V, neg_add, neg_neg, Fin.sum_univ_six]; /-> ⊢ ↑|l| * u * (cf 0 * x (-n + off 0) + cf 1 * x (-n + off 1) + cf 2 * x (-n + off 2) + cf 3 * x (-n + off 3) + cf 4 * x (-n + off 4) + cf 5 * x (-n + off 5)) = ↑|l| * (cf 0 * (u * x (-n + off 0)) + cf 1 * (u * x (-n + off 1)) + cf 2 * (u * x (-n + off 2)) + cf 3 * (u * x (-n + off 3)) + cf 4 * (u * x (-n + off 4)) + cf 5 * (u * x (-n + off 5))) -/ ring
    --> x : G → ℂ;  hb : Bdd x;  hx : Null l x;  n : G
    --> ⊢ (0 + zz n) * (u * x (-n)) = -↑|l| * ∑ e, cf e * x (n + off e)
    · have := hx (-n)
      --> this : zz (-n) * x (-n) = ↑l * V x (-n)
      simp only [V, neg_neg, zz_neg] at this
      --> this : -zz n * x (-n) = ↑l * ∑ x_1, cf x_1 * x (n + off x_1)
      rw [b]; /-> ⊢ (0 + zz n) * (u * x (-n)) = -(u * ↑l) * ∑ e, cf e * x (n + off e) -/ linear_combination -u * this
  refine (magic_iff (abs_ne_zero.2 hl)).2 fun k => ?_
  --> k : ℂ  ⊢ ∃ ψ φ, Sol (↑|l|) k ψ φ ∧ ∃ n, ψ n ≠ 0
  have S1 := sol w hw.b hn
  --> S1 : Sol (↑|l|) 0 w fun n => u * w (-n)
  by_cases hk : ∃ m, k = 0 + zz m
  --> hk : ∃ m, k = 0 + zz m
  · obtain ⟨m, rfl⟩ := hk
    --> m : G  ⊢ ∃ ψ φ, Sol (↑|l|) (0 + zz m) ψ φ ∧ ∃ n, ψ n ≠ 0
    exact ⟨_, _, S1.shift m, n1 - m, by simpa using h1⟩
  --> hk : ¬∃ m, k = 0 + zz m
  obtain ⟨x, hb, hx, hs, n2, h2⟩ := protected_state l
  --> x : G → ℂ;  hb : Bdd x;  hx : Null l x;  hs : ∀ (n : G), C1 n → x n = 0;  n2 : G;  h2 : x n2 ≠ 0
  have S2 := sol x hb hx
  --> S2 : Sol (↑|l|) 0 x fun n => u * x (-n)
  have dis : ∀ n, w n = 0 ∨ x n = 0 := fun n => (em' (C1 n)).imp (hw.s n) (hs n)
  have hk : ∀ n, k - 0 + zz n ≠ 0 := fun n h => hk ⟨-n, by rw [zz_neg]; /-> n : G;  h : k - 0 + zz n = 0  ⊢ k = 0 + -zz n -/ linear_combination h⟩
  obtain ⟨ψ, φ, S, m, _, hm, _⟩ := transfer (k := k) (by simpa using hl) S1 S2 (fun m => by
    --> m : G  ⊢ cv w (fun n => u * x (-n)) m = cv x (fun n => u * w (-n)) m
    by_cases hm : zz m = 0
    --> hm : zz m = 0
    · rw [zz_eq_zero hm]; /-> ⊢ cv w (fun n => u * x (-n)) 0 = cv x (fun n => u * w (-n)) 0 -/ exact tsum_congr fun n => by simp; /-> n : G  ⊢ w n * (u * x n) = x n * (u * w n) -/ ring
    --> hm : ¬zz m = 0
    · exact wronskian S1 S2 m (by simpa using hm)) h1 h2 hk hk
    (fun n a b => by rw [zz_inj (add_left_cancel b)] at a; /-> n : G;  a : w n2 ≠ 0;  b : 0 + zz n = 0 + zz n2  ⊢ False -/ exact (dis n2).elim a h2)
  --> ψ φ : G → ℂ;  S : Sol (↑|l|) k ψ φ;  m : G;  hm : ψ m ≠ 0;  right✝ : w w✝ ≠ 0 ∧ x (m - w✝) ≠ 0
  exact ⟨ψ, φ, S, m, hm⟩

end TBG
end

/-! ## Locating the smallest eigenvalue, from test functions and a two-sided Rayleigh quotient -/
noncomputable section
namespace TBG
open Filter Topology ComplexConjugate
open Finset (range)

def hh (a : ℤ) : ℝ := if a < 0 then 0 else if a = 0 then 1 / 2 else 1
/-- A partition of unity over the six wedges. -/
def W (n : G) : ℝ := hh n.1 * hh n.2
lemma hh_mem (a) : 0 ≤ hh a ∧ hh a ≤ 1 := by unfold hh; /-> ⊢ (0 ≤ if a < 0 then 0 else if a = 0 then 1 / 2 else 1) ∧ (if a < 0 then 0 else if a = 0 then 1 / 2 else 1) ≤ 1 -/ split_ifs <;> norm_num
lemma W_nonneg (n) : 0 ≤ W n := mul_nonneg (hh_mem _).1 (hh_mem _).1
lemma W_le (n) : W n ≤ 1 := mul_le_one₀ (hh_mem _).2 (hh_mem _).1 (hh_mem _).2
lemma hh_nat (p : ℕ) : 1 / 2 ≤ hh p := by unfold hh; /-> ⊢ 1 / 2 ≤ if ↑p < 0 then 0 else if ↑p = 0 then 1 / 2 else 1 -/ split_ifs <;> first | omega | norm_num
lemma hh_neg (a) : hh (-a) = 1 - hh a := by unfold hh; /-> ⊢ (if -a < 0 then 0 else if -a = 0 then 1 / 2 else 1) = 1 - if a < 0 then 0 else if a = 0 then 1 / 2 else 1 -/ split_ifs <;> first | omega | norm_num

lemma W_sum {n : G} (h : n ≠ 0) :
    W n + W (rot n) + W (rot (rot n)) + (W (mir n) + W (mir (rot n)) + W (mir (rot (rot n)))) = 1 := by
  obtain ⟨a, b⟩ := n
  --> a b : ℤ;  h : (a, b) ≠ 0
  --> ⊢ W (a, b) + W (rot (a, b)) + W (rot (rot (a, b))) + (W (mir (a, b)) + W (mir (rot (a, b))) + W (mir (rot (rot (a, b))))) = 1
  have h : ¬(a = 0 ∧ b = 0) := by simpa using h
  simp only [W, rot, mir, show -a - b = -(a + b) by ring, neg_neg, add_sub_cancel_left,
    show -(a + b) + a = -b by ring, show b + -(a + b) = -a by ring, hh_neg]
  --> ⊢ hh a * hh b + (1 - hh (a + b)) * hh a + hh b * (1 - hh (a + b)) + (hh (a + b) * (1 - hh b) + (1 - hh b) * (1 - hh a) + (1 - hh a) * hh (a + b)) = 1
  unfold hh; split_ifs <;> first | omega | norm_num

lemma Symm.wedge {c x} (h : Symm c x) (hc : ‖c‖ = 1) (n) : ∃ p q : ℕ, ‖x n‖ = ‖x (p, q)‖ := by
  have key : ∀ m : G, ‖x n‖ = ‖x m‖ → 0 ≤ m.1 ∧ 0 ≤ m.2 → ∃ p q : ℕ, ‖x n‖ = ‖x (p, q)‖ :=
    fun m e a => ⟨m.1.toNat, m.2.toNat, by simpa [a.1, a.2] using e⟩
  by_contra hno
  --> hno : ¬∃ p q, ‖x n‖ = ‖x (↑p, ↑q)‖  ⊢ False
  have k := fun m e => mt (key m e) hno
  --> k : ∀ (m : G), ‖x n‖ = ‖x m‖ → ¬(0 ≤ m.1 ∧ 0 ≤ m.2)
  have a := k n rfl
  --> a : ¬(0 ≤ n.1 ∧ 0 ≤ n.2)
  have b := k (rot n) (by simp [h.r, hc])
  --> b : ¬(0 ≤ (rot n).1 ∧ 0 ≤ (rot n).2)
  have c := k (rot (rot n)) (by simp [h.r, hc])
  --> h : Symm c✝ x;  hc : ‖c✝‖ = 1;  c : ¬(0 ≤ (rot (rot n)).1 ∧ 0 ≤ (rot (rot n)).2)
  have d := k (mir n) (by simp [h.m])
  --> d : ¬(0 ≤ (mir n).1 ∧ 0 ≤ (mir n).2)
  have e := k (mir (rot n)) (by simp [h.r, h.m, hc])
  --> e : ¬(0 ≤ (mir (rot n)).1 ∧ 0 ≤ (mir (rot n)).2)
  have f := k (mir (rot (rot n))) (by simp [h.r, h.m, hc])
  --> f : ¬(0 ≤ (mir (rot (rot n))).1 ∧ 0 ≤ (mir (rot (rot n))).2)
  simp only [rot, mir] at b c d e f; /-> b : ¬(0 ≤ -n.1 - n.2 ∧ 0 ≤ n.1);  c : ¬(0 ≤ -(-n.1 - n.2) - n.1 ∧ 0 ≤ -n.1 - n.2);  d : ¬(0 ≤ n.1 + n.2 ∧ 0 ≤ -n.2);  e : ¬(0 ≤ -n.1 - n.2 + n.1 ∧ 0 ≤ -n.1);  f : ¬(0 ≤ -(-n.1 - n.2) - n.1 + (-n.1 - n.2) ∧ 0 ≤ -(-n.1 - n.2)) -/ omega

/-- Supported in a hexagon. -/
def Fins (N : ℕ) (x : G → ℂ) : Prop :=
  ∀ n : G, ¬(n.1.natAbs < N ∧ n.2.natAbs < N ∧ (n.1 + n.2).natAbs < N) → x n = 0
lemma Fins.V {N x} (h : Fins N x) : Fins (N + 2) (V x) := fun n hn =>
  Finset.sum_eq_zero fun e _ => mul_eq_zero_of_right _ (h _ (by
    --> ⊢ ¬((-n + off e).1.natAbs < N ∧ (-n + off e).2.natAbs < N ∧ ((-n + off e).1 + (-n + off e).2).natAbs < N)
    have := (by decide : ∀ e, (off e).1.natAbs ≤ 2 ∧ (off e).2.natAbs ≤ 2 ∧ ((off e).1 + (off e).2).natAbs ≤ 2) e
    --> this : (off e).1.natAbs ≤ 2 ∧ (off e).2.natAbs ≤ 2 ∧ ((off e).1 + (off e).2).natAbs ≤ 2
    simp only [Prod.fst_add, Prod.snd_add, Prod.fst_neg, Prod.snd_neg]; /-> ⊢ ¬((-n.1 + (off e).1).natAbs < N ∧ (-n.2 + (off e).2).natAbs < N ∧ (-n.1 + (off e).1 + (-n.2 + (off e).2)).natAbs < N) -/ omega))
lemma Fins.mono {N x} (h : Fins N x) : Fins (N + 2) x := fun n hn => h n (by omega)
lemma Fins.summable {N x} (h : Fins N x) : Summable x :=
  summable_of_ne_finset_zero (s := Finset.Icc (-N : ℤ) N ×ˢ Finset.Icc (-N : ℤ) N) fun n hn => h n (by
    --> ⊢ ¬(n.1.natAbs < N ∧ n.2.natAbs < N ∧ (n.1 + n.2).natAbs < N)
    simp only [Finset.mem_product, Finset.mem_Icc] at hn; /-> hn : ¬((-↑N ≤ n.1 ∧ n.1 ≤ ↑N) ∧ -↑N ≤ n.2 ∧ n.2 ≤ ↑N) -/ omega)

def SS (N : ℕ) (f : G → ℝ) : ℝ := ∑ p ∈ range N, ∑ q ∈ range N, f (p, q)
def PP (N : ℕ) (x y : G → ℂ) : ℝ := SS N fun n => W n * (x n * y n).re
def L1 (N : ℕ) (x : G → ℂ) : ℝ := SS N fun n => W n * ‖x n‖
lemma SS_add (N) (f g : G → ℝ) : SS N f + SS N g = SS N fun n => f n + g n := by simp only [SS, Finset.sum_add_distrib]
lemma SS_sub (N) (f g : G → ℝ) : SS N f - SS N g = SS N fun n => f n - g n := by simp only [SS, Finset.sum_sub_distrib]
lemma SS_mul (N) (a : ℝ) (f : G → ℝ) : a * SS N f = SS N fun n => a * f n := by simp only [SS, Finset.mul_sum]
lemma SS_le {N} {f g : G → ℝ} (h : ∀ n, f n ≤ g n) : SS N f ≤ SS N g :=
  Finset.sum_le_sum fun _ _ => Finset.sum_le_sum fun _ _ => h _
lemma SS_abs {N} {f g : G → ℝ} (h : ∀ n, |f n| ≤ g n) : |SS N f| ≤ SS N g :=
  norm_sum_le_of_le (E := ℝ) _ fun _ _ => norm_sum_le_of_le _ fun _ _ => h _
lemma L1_nonneg (N x) : 0 ≤ L1 N x :=
  le_trans (by simp [SS]) (SS_le (f := fun _ => 0) fun n => mul_nonneg (W_nonneg n) (norm_nonneg (x n)))
lemma PP_comm (N x y) : PP N x y = PP N y x := by simp only [PP, mul_comm]
lemma SS_re {N} {x y : G → ℂ} {K M} (hx : SS N (fun n => ‖x n‖) ≤ K) (hy : ∀ n, ‖y n‖ ≤ M) :
    |SS N fun n => (x n * y n).re| ≤ K * M := by
  refine le_trans ?_ (mul_le_mul_of_nonneg_right hx ((norm_nonneg _).trans (hy 0)))
  --> ⊢ |SS N fun n => (x n * y n).re| ≤ (SS N fun n => ‖x n‖) * M
  rw [mul_comm, SS_mul]
  --> ⊢ |SS N fun n => (x n * y n).re| ≤ SS N fun n => M * ‖x n‖
  exact SS_abs fun n => (Complex.abs_re_le_norm _).trans ((norm_mul_le_of_le le_rfl (hy n)).trans_eq (mul_comm _ _))
lemma PP_le {N x y K M} (hx : L1 N x ≤ K) (hy : ∀ n, ‖y n‖ ≤ M) : |PP N x y| ≤ K * M := by
  have := SS_re (N := N) (x := fun n => W n * x n) (K := K) (by simpa [L1, abs_of_nonneg (W_nonneg _)] using hx) hy
  --> this : |SS N fun n => (↑(W n) * x n * y n).re| ≤ K * M
  simpa only [PP, mul_assoc, Complex.re_ofReal_mul] using this

lemma tsum_wedge {N} {f : G → ℂ} (hs : Symm 1 f) (hf : Fins N f) (h0 : f 0 = 0) :
    (∑' n, f n).re = 6 * SS N fun n => W n * (f n).re := by
  have a : HasSum (fun n => W n * (f n).re) (SS N fun n => W n * (f n).re) := by
    have inj : Function.Injective fun p : ℕ × ℕ => ((p.1, p.2) : G) := fun a b h => by simpa [Prod.ext_iff] using h
    rw [← inj.hasSum_iff, SS, ← Finset.sum_product']
    --> ⊢ HasSum ((fun n => W n * (f n).re) ∘ fun p => (↑p.1, ↑p.2)) (∑ x ∈ range N ×ˢ range N, W (↑x.1, ↑x.2) * (f (↑x.1, ↑x.2)).re)
    · refine hasSum_sum_of_ne_finset_zero fun p hp => ?_
      --> p : ℕ × ℕ;  hp : p ∉ range N ×ˢ range N  ⊢ ((fun n => W n * (f n).re) ∘ fun p => (↑p.1, ↑p.2)) p = 0
      simp only [Finset.mem_product, Finset.mem_range] at hp
      --> hp : ¬(p.1 < N ∧ p.2 < N)
      simp [hf (p.1, p.2) (by dsimp only; /-> ⊢ ¬((↑p.1).natAbs < N ∧ (↑p.2).natAbs < N ∧ (↑p.1 + ↑p.2).natAbs < N) -/ omega)]
    --> ⊢ ∀ x ∉ Set.range fun p => (↑p.1, ↑p.2), W x * (f x).re = 0
    · intro n hn
      --> n : ℤ × ℤ;  hn : n ∉ Set.range fun p => (↑p.1, ↑p.2)  ⊢ W n * (f n).re = 0
      have : n.1 < 0 ∨ n.2 < 0 := by
        by_contra! h
        --> h : 0 ≤ n.1 ∧ 0 ≤ n.2  ⊢ False
        exact hn ⟨(n.1.toNat, n.2.toNat), by simp [h.1, h.2]⟩
      rcases this with h | h <;> simp [W, hh, h]
  generalize SS N _ = S at *
  --> S : ℝ;  a : HasSum (fun n => W n * (f n).re) S  ⊢ (∑' (n : G), f n).re = 6 * S
  have r : ∀ {w : G → ℝ}, HasSum (fun n => w n * (f n).re) S → HasSum (fun n => w (rot n) * (f n).re) S := fun h =>
    ((Equiv.mk rot (fun n => rot (rot n)) rot3 rot3).hasSum_iff.2 h).congr_fun fun n => by simp [hs.r]
  have b : HasSum (fun n => W (mir n) * (f n).re) S :=
    ((Equiv.mk mir mir mir2 mir2).hasSum_iff.2 a).congr_fun fun n => by simp [hs.m]
  refine ((Complex.hasSum_re hf.summable.hasSum).unique
    ((((a.add (r a)).add (r (r a))).add ((b.add (r b)).add (r (r b)))).congr_fun fun n => ?_)).trans (by ring)
  --> n : G
  --> ⊢ (f n).re = W n * (f n).re + W (rot n) * (f n).re + W (rot (rot n)) * (f n).re + (W (mir n) * (f n).re + W (mir (rot n)) * (f n).re + W (mir (rot (rot n))) * (f n).re)
  by_cases hn : n = 0
  --> hn : n = 0
  · simp [hn, h0]
  --> hn : ¬n = 0
  · linear_combination -(f n).re * W_sum hn

lemma green_V {N c c' g x} (hg : Sec c' g) (hf : Fins N g) (hx : Sec c x) (hc : om * c' * c = 1) :
    PP (N + 2) g (V x) = PP (N + 2) (V g) x := by
  have a := tsum_wedge (N := N + 2) (f := fun n => g n * V x n) (by convert hg.mul hx.V using 1; /-> ⊢ 1 = c' * (om * c) -/ linear_combination -hc)
    (fun n h => by simp [hf.mono n h]) (by simp [hg.s 0 (by decide)])
  --> a : (∑' (n : G), g n * V x n).re = 6 * SS (N + 2) fun n => W n * (g n * V x n).re
  have b := tsum_wedge (N := N + 2) (f := fun n => V g n * x n) (hc ▸ hg.V.mul hx.toSymm)
    (fun n h => by simp [hf.V n h]) (by simp [hx.s 0 (by decide)])
  --> b : (∑' (n : G), V g n * x n).re = 6 * SS (N + 2) fun n => W n * (V g n * x n).re
  have s := fun e => (summable_bdd hf.summable (hx.b.comp fun n => -n + off e)).hasSum.mul_left (cf e)
  --> s : ∀ (e : Fin 6), HasSum (fun i => cf e * (g i * x (-i + off e))) (cf e * ∑' (b : G), g b * x (-b + off e))
  have : ∑' n, g n * V x n = ∑' n, V g n * x n := by
    refine ((hasSum_sum (s := .univ) fun e _ => s e).congr_fun fun n => ?_).tsum_eq.trans
      ((hasSum_sum (s := .univ) fun e _ => (Equiv.subLeft (off e)).hasSum_iff.2 (s e)).congr_fun fun n => ?_).tsum_eq.symm
    --> n : G  ⊢ g n * V x n = ∑ i, cf i * (g n * x (-n + off i))
    · simp [V, Finset.mul_sum, mul_left_comm]
    --> n : G
    --> ⊢ V g n * x n = ∑ i, ((fun i_1 => cf i * (g i_1 * x (-i_1 + off i))) ∘ ⇑(Equiv.subLeft (off i))) n
    · simp [V, Finset.sum_mul, mul_assoc, neg_add_eq_sub]
  rw [this] at a
  --> a : (∑' (n : G), V g n * x n).re = 6 * SS (N + 2) fun n => W n * (g n * V x n).re
  unfold PP; /-> ⊢ (SS (N + 2) fun n => W n * (g n * V x n).re) = SS (N + 2) fun n => W n * (V g n * x n).re -/ linarith

/-- The three shortest momenta. -/
def ctr (n : G) : ℝ := if n = (1, 0) ∨ n = (-1, 1) ∨ n = (0, -1) then 1 else 0
lemma ctr_mem (n) : 0 ≤ ctr n ∧ ctr n ≤ 1 := by unfold ctr; /-> ⊢ (0 ≤ if n = (1, 0) ∨ n = (-1, 1) ∨ n = (0, -1) then 1 else 0) ∧ (if n = (1, 0) ∨ n = (-1, 1) ∨ n = (0, -1) then 1 else 0) ≤ 1 -/ split_ifs <;> norm_num
lemma ctr_rot (n) : ctr (rot n) = ctr n := if_congr (by simp only [rot, Prod.ext_iff]; omega) rfl rfl
lemma ctr_mir (n) : ctr (mir n) = ctr n := if_congr (by simp only [mir, Prod.ext_iff]; omega) rfl rfl
lemma ctr_nat (p q : ℕ) : ctr (p, q) = if p = 1 ∧ q = 0 then 1 else 0 :=
  if_congr (by simp only [Prod.ext_iff]; omega) rfl rfl

/-- The Γ point's operator at coupling `l`, stiffened by `κ` on the three shortest momenta. -/
def A (κ l : ℝ) (x : G → ℂ) (n : G) : ℂ := (1 + κ * ctr n : ℝ) * (zz n * x n) - l * V x n
lemma A_zero (l x n) : A 0 l x n = zz n * x n - l * V x n := by simp [A]
lemma Symm.A {c x} (h : Symm c x) (κ l) : Symm (om * c) (A κ l x) :=
  ⟨fun n => by simp only [TBG.A, ctr_rot, h.r, h.V.r, zz_symm.r]; /-> ⊢ ↑(1 + κ * ctr n) * (om * zz n * (c * x n)) - ↑l * (om * c * TBG.V x n) = om * c * (↑(1 + κ * ctr n) * (zz n * x n) - ↑l * TBG.V x n) -/ ring,
    fun n => by simp [TBG.A, ctr_mir, h.m, h.V.m, zz_symm.m]⟩
lemma PP_A (N κ l g x) : PP N g (A κ l x) = PP N g (A κ 0 x) - l * PP N g (V x) := by
  simp only [PP, SS_mul, SS_sub]; congr 1; funext n; simp [A]; /-> n : G  ⊢ (long) -/ ring
lemma green {N c c' g x} (hg : Sec c' g) (hf : Fins N g) (hx : Sec c x) (hc : om * c' * c = 1) (κ l) :
    PP (N + 2) g (A κ l x) = PP (N + 2) (A κ l g) x := by
  rw [PP_A, green_V hg hf hx hc, PP_comm _ _ x, PP_comm _ _ x, PP_A _ κ l]
  --> ⊢ PP (N + 2) g (A κ 0 x) - l * PP (N + 2) x (V g) = PP (N + 2) x (A κ 0 g) - l * PP (N + 2) x (V g)
  congr 1; unfold PP; congr 1; funext n; congr 2; simp [A]; /-> n : G  ⊢ g n * ((1 + ↑κ * ↑(ctr n)) * (zz n * x n)) = x n * ((1 + ↑κ * ↑(ctr n)) * (zz n * g n)) -/ ring

def Stable (c : ℂ) (κ l C : ℝ) : Prop := ∀ x, Sec c x → ∀ ρ, (∀ n, ‖A κ l x n‖ ≤ ρ) → ∀ n, ‖x n‖ ≤ C * ρ
lemma Stable.zero {c κ l C x} (h : Stable c κ l C) (hx : Sec c x) (h0 : ∀ n, A κ l x n = 0) (n) : x n = 0 := by
  simpa using h x hx 0 (by simp [h0]) n
lemma Stable.mono {c κ l C C'} (h : Stable c κ l C) (hC : C ≤ C') : Stable c κ l C' := fun x hx ρ hρ n =>
  (h x hx ρ hρ n).trans (mul_le_mul_of_nonneg_right hC ((norm_nonneg _).trans (hρ 0)))

/-- `g` is nearly the row of the inverse operator that gives `Re (u · x m)`. -/
structure Test (c : ℂ) (N : ℕ) (κ l K : ℝ) (m : G) (u : ℂ) (g : G → ℂ) : Prop where
  sec : Sec c g
  fins : Fins N g
  size : L1 (N + 2) g ≤ K
  err : SS (N + 2) (fun n => ‖W n * A κ l g n - if n = m then u else 0‖) ≤ 1 / 32

lemma stable_of_tests {c c' : ℂ} {N : ℕ} {κ lo hi l K R : ℝ} (hc : om * c' * c = 1) (hn : ‖c‖ = 1) (hκ : 0 ≤ κ)
    (h1 : lo ≤ l) (h2 : l ≤ hi) (hK : 0 ≤ K) (hR : 1 ≤ R) (hl : |l| * vn ≤ 3 / 4 * R)
    (h : ∀ p q : ℕ, C1 (p, q) → ‖zz (p, q)‖ < R → p < N + 2 ∧ q < N + 2 ∧ ∀ j < 2, ∃ u g0 g1,
      Test c' N κ lo K (p, q) u g0 ∧ Test c' N κ hi K (p, q) u g1 ∧
      (hi - lo) * L1 (N + 2) (fun n => V g1 n - V g0 n) ≤ 11 / 8 ∧
      ∀ x, Sec c x → (om ^ j * x (p, q)).re = (u * x (p, q)).re) : Stable c κ l (8 * K + 4) := by
  intro x hx ρ hρ
  --> x : G → ℂ;  hx : Sec c x;  ρ : ℝ;  hρ : ∀ (n : G), ‖A κ l x n‖ ≤ ρ
  --> ⊢ ∀ (n : G), ‖x n‖ ≤ (8 * K + 4) * ρ
  have ρ0 := (norm_nonneg _).trans (hρ 0)
  --> ρ0 : 0 ≤ ρ
  have Kρ := mul_nonneg hK ρ0
  --> Kρ : 0 ≤ K * ρ
  have hM : ∀ n, ‖x n‖ ≤ ⨆ n, ‖x n‖ := le_ciSup (let ⟨M, h⟩ := hx.b; ⟨M, Set.forall_mem_range.2 h⟩)
  suffices ∀ M, (∀ n, ‖x n‖ ≤ M) → ∀ n, ‖x n‖ ≤ 3 / 4 * M + (2 * K + 1) * ρ from
    fun n => by linarith [ciSup_le (this _ hM), hM n]
  intro M hM n
  --> M : ℝ;  hM : ∀ (n : G), ‖x n‖ ≤ M;  n : G
  have M0 := (norm_nonneg _).trans (hM 0)
  --> M0 : 0 ≤ M
  obtain ⟨p, q, e⟩ := hx.wedge hn n
  --> p q : ℕ;  e : ‖x n‖ = ‖x (↑p, ↑q)‖
  rw [e]
  --> ⊢ ‖x (↑p, ↑q)‖ ≤ 3 / 4 * M + (2 * K + 1) * ρ
  by_cases c1 : C1 (p, q)
  swap
  --> c1 : ¬C1 (↑p, ↑q)
  · rw [hx.s _ c1, norm_zero]; /-> ⊢ 0 ≤ 3 / 4 * M + (2 * K + 1) * ρ -/ positivity
  --> c1 : C1 (↑p, ↑q)
  rcases le_or_gt R ‖zz (p, q)‖ with far | near
  --> far : R ≤ ‖zz (↑p, ↑q)‖
  · generalize ((p, q) : G) = m at far
    --> m : ℤ × ℤ;  far : R ≤ ‖zz m‖  ⊢ ‖x m‖ ≤ 3 / 4 * M + (2 * K + 1) * ρ
    have a := norm_add_le_of_le (hρ m) (norm_mul_le_of_le (le_refl ‖(l : ℂ)‖) (V_le hM m))
    --> a : ‖A κ l x m + ↑l * V x m‖ ≤ ρ + ‖↑l‖ * (vn * M)
    have k := mul_nonneg hκ (ctr_mem m).1
    --> k : 0 ≤ κ * ctr m
    rw [A, sub_add_cancel, norm_mul, norm_mul, Complex.norm_real, Complex.norm_real, Real.norm_of_nonneg (by linarith), Real.norm_eq_abs] at a
    --> a : (1 + κ * ctr m) * (‖zz m‖ * ‖x m‖) ≤ ρ + |l| * (vn * M)
    refine le_of_mul_le_mul_left ?_ (show 0 < R by linarith)
    --> ⊢ R * ‖x m‖ ≤ R * (3 / 4 * M + (2 * K + 1) * ρ)
    nlinarith [mul_le_mul_of_nonneg_right far (norm_nonneg (x m)), mul_le_mul_of_nonneg_right hl M0,
      mul_nonneg k (mul_nonneg (norm_nonneg (zz m)) (norm_nonneg (x m)))]
  --> near : ‖zz (↑p, ↑q)‖ < R
  obtain ⟨hp, hq, h⟩ := h p q c1 near
  --> hp : p < N + 2;  hq : q < N + 2
  --> h : ∀ j < 2, ∃ u g0 g1, Test c' N κ lo K (↑p, ↑q) u g0 ∧ Test c' N κ hi K (↑p, ↑q) u g1 ∧ ((hi - lo) * L1 (N + 2) fun n => V g1 n - V g0 n) ≤ 11 / 8 ∧ ∀ (x : G → ℂ), Sec c x → (om ^ j * x (↑p, ↑q)).re = (u * x (↑p, ↑q)).re
  have one : ∀ {l' u g}, Test c' N κ l' K (p, q) u g →
      |(u * x (p, q)).re - (l - l') * PP (N + 2) (V g) x| ≤ K * ρ + 1 / 32 * M := by
    intro l' u g T
    --> l' : ℝ;  u : ℂ;  g : G → ℂ;  T : Test c' N κ l' K (↑p, ↑q) u g
    refine le_trans (le_of_eq ?_) ((abs_sub _ _).trans (add_le_add (PP_le T.size hρ) (SS_re T.err hM)))
    --> ⊢ … = |PP (N + 2) g (A κ l x) - SS (N + 2) fun n => ((↑(W n) * A κ l' g n - if n = (↑p, ↑q) then u else 0) * x n).re|
    have e1 : (u * x (p, q)).re = SS (N + 2) fun n => if n = ((p, q) : G) then (u * x n).re else 0 := by
      simp only [SS, Prod.mk.injEq, Nat.cast_inj, ite_and, Finset.sum_ite_irrel, Finset.sum_const_zero, Finset.sum_ite_eq',
        Finset.mem_range, hp, hq, if_true]
    have e2 : (SS (N + 2) fun n => ((W n * A κ l' g n - if n = ((p, q) : G) then u else 0) * x n).re) =
        PP (N + 2) (A κ l' g) x - (u * x (p, q)).re := by
      rw [e1, PP, SS_sub]; congr 1; funext n; /-> e : ‖x n✝‖ = ‖x (↑p, ↑q)‖  ⊢ … = W n * (A κ l' g n * x n).re - if n = (↑p, ↑q) then (u * x n).re else 0 -/ split_ifs <;> simp <;> ring
    rw [e2, ← green T.sec T.fins hx hc, ← green_V T.sec T.fins hx hc, PP_A _ κ l, PP_A _ κ l']; congr 1; /-> ⊢ (u * x (↑p, ↑q)).re - (l - l') * PP (N + 2) g (V x) = PP (N + 2) g (A κ 0 x) - l * PP (N + 2) g (V x) - (PP (N + 2) g (A κ 0 x) - l' * PP (N + 2) g (V x) - (u * x (↑p, ↑q)).re) -/ ring
  have two : ∀ j < 2, |(om ^ j * x (p, q)).re| ≤ K * ρ + 3 / 8 * M := by
    intro j hj
    --> j : ℕ;  hj : j < 2
    obtain ⟨u, g0, g1, T0, T1, hd, hu⟩ := h j hj
    --> u : ℂ;  g0 g1 : G → ℂ;  T0 : Test c' N κ lo K (↑p, ↑q) u g0;  T1 : Test c' N κ hi K (↑p, ↑q) u g1
    --> hd : ((hi - lo) * L1 (N + 2) fun n => V g1 n - V g0 n) ≤ 11 / 8
    --> hu : ∀ (x : G → ℂ), Sec c x → (om ^ j * x (↑p, ↑q)).re = (u * x (↑p, ↑q)).re
    rw [hu x hx]
    --> ⊢ |(u * x (↑p, ↑q)).re| ≤ K * ρ + 3 / 8 * M
    have a := one T0
    --> a : |(u * x (↑p, ↑q)).re - (l - lo) * PP (N + 2) (V g0) x| ≤ K * ρ + 1 / 32 * M
    have b := one T1
    --> b : |(u * x (↑p, ↑q)).re - (l - hi) * PP (N + 2) (V g1) x| ≤ K * ρ + 1 / 32 * M
    have d : (hi - lo) * |PP (N + 2) (V g1) x - PP (N + 2) (V g0) x| ≤ 11 / 8 * M := by
      have : PP (N + 2) (V g1) x - PP (N + 2) (V g0) x = PP (N + 2) (fun n => V g1 n - V g0 n) x := by
        simp only [PP, SS_sub, sub_mul, Complex.sub_re, mul_sub]
      rw [this]
      --> ⊢ (hi - lo) * |PP (N + 2) (fun n => V g1 n - V g0 n) x| ≤ 11 / 8 * M
      refine (mul_le_mul_of_nonneg_left (PP_le le_rfl hM) (by linarith)).trans ?_
      --> ⊢ (hi - lo) * ((L1 (N + 2) fun n => V g1 n - V g0 n) * M) ≤ 11 / 8 * M
      rw [← mul_assoc]; /-> ⊢ ((hi - lo) * L1 (N + 2) fun n => V g1 n - V g0 n) * M ≤ 11 / 8 * M -/ gcongr
    generalize PP _ (V g0) x = v0 at a d; generalize PP _ (V g1) x = v1 at b d
    --> v0 : ℝ;  a : |(u * x (↑p, ↑q)).re - (l - lo) * v0| ≤ K * ρ + 1 / 32 * M;  v1 : ℝ
    --> b : |(u * x (↑p, ↑q)).re - (l - hi) * v1| ≤ K * ρ + 1 / 32 * M
    --> d : (hi - lo) * |v1 - v0| ≤ 11 / 8 * M
    generalize (u * x (p, q)).re = y at a b ⊢
    --> y : ℝ;  a : |y - (l - lo) * v0| ≤ K * ρ + 1 / 32 * M;  b : |y - (l - hi) * v1| ≤ K * ρ + 1 / 32 * M
    --> ⊢ |y| ≤ K * ρ + 3 / 8 * M
    obtain ⟨s, t, s0, t0, st, rfl⟩ := (Convex.mem_Icc (h1.trans h2)).1 ⟨h1, h2⟩
    --> s t : ℝ;  s0 : 0 ≤ s;  t0 : 0 ≤ t;  st : s + t = 1;  h1 : lo ≤ s * lo + t * hi
    --> h2 : s * lo + t * hi ≤ hi;  hl : |s * lo + t * hi| * vn ≤ 3 / 4 * R
    --> hρ : ∀ (n : G), ‖A κ (s * lo + t * hi) x n‖ ≤ ρ
    --> one : ∀ {l' : ℝ} {u : ℂ} {g : G → ℂ}, Test c' N κ l' K (↑p, ↑q) u g → |(u * x (↑p, ↑q)).re - (s * lo + t * hi - l') * PP (N + 2) (V g) x| ≤ K * ρ + 1 / 32 * M
    --> a : |y - (s * lo + t * hi - lo) * v0| ≤ K * ρ + 1 / 32 * M
    --> b : |y - (s * lo + t * hi - hi) * v1| ≤ K * ρ + 1 / 32 * M
    obtain rfl : s = 1 - t := by linarith
    rw [← abs_of_nonneg (show 0 ≤ hi - lo by linarith), ← abs_mul] at d
    --> d : |(hi - lo) * (v1 - v0)| ≤ 11 / 8 * M
    have m := mul_nonneg (sq_nonneg (t - 1 / 2)) M0
    --> m : 0 ≤ (t - 1 / 2) ^ 2 * M
    have st := mul_nonneg s0 t0
    --> st : 0 ≤ (1 - t) * t
    rw [abs_le] at a b d ⊢
    --> d : -(11 / 8 * M) ≤ (hi - lo) * (v1 - v0) ∧ (hi - lo) * (v1 - v0) ≤ 11 / 8 * M
    --> a : -(K * ρ + 1 / 32 * M) ≤ … ∧ y - ((1 - t) * lo + t * hi - lo) * v0 ≤ K * ρ + 1 / 32 * M
    --> b : -(K * ρ + 1 / 32 * M) ≤ … ∧ y - ((1 - t) * lo + t * hi - hi) * v1 ≤ K * ρ + 1 / 32 * M
    --> ⊢ -(K * ρ + 3 / 8 * M) ≤ y ∧ y ≤ K * ρ + 3 / 8 * M
    constructor
    --> ⊢ -(K * ρ + 3 / 8 * M) ≤ y
    · linarith [mul_le_mul_of_nonneg_left a.1 s0, mul_le_mul_of_nonneg_left b.1 t0, mul_le_mul_of_nonneg_left d.2 st]
    --> ⊢ y ≤ K * ρ + 3 / 8 * M
    · linarith [mul_le_mul_of_nonneg_left a.2 s0, mul_le_mul_of_nonneg_left b.2 t0, mul_le_mul_of_nonneg_left d.1 st]
  have a := two 0 (by norm_num)
  --> a : |(om ^ 0 * x (↑p, ↑q)).re| ≤ K * ρ + 3 / 8 * M
  have b := two 1 (by norm_num)
  --> b : |(om ^ 1 * x (↑p, ↑q)).re| ≤ K * ρ + 3 / 8 * M
  generalize x (p, q) = y at a b
  --> y : ℂ;  a : |(om ^ 0 * y).re| ≤ K * ρ + 3 / 8 * M;  b : |(om ^ 1 * y).re| ≤ K * ρ + 3 / 8 * M
  --> ⊢ ‖y‖ ≤ 3 / 4 * M + (2 * K + 1) * ρ
  have : ‖y‖ ^ 2 = 4 / 3 * ((om ^ 0 * y).re ^ 2 + (om ^ 0 * y).re * (om ^ 1 * y).re + (om ^ 1 * y).re ^ 2) := by
    rw [Complex.sq_norm, Complex.normSq_apply]; simp [om]; /-> ⊢ y.re * y.re + y.im * y.im = 4 / 3 * (y.re ^ 2 + y.re * (-1 / 2 * y.re - √3 / 2 * y.im) + (-1 / 2 * y.re - √3 / 2 * y.im) ^ 2) -/ linear_combination (-y.im ^ 2 / 3) * s3
  have : ‖y‖ ≤ 2 * (K * ρ + 3 / 8 * M) := by
    refine le_of_sq_le_sq ?_ (by positivity)
    --> ⊢ ‖y‖ ^ 2 ≤ (2 * (K * ρ + 3 / 8 * M)) ^ 2
    linarith [sq_le_sq' (abs_le.1 a).1 (abs_le.1 a).2, sq_le_sq' (abs_le.1 b).1 (abs_le.1 b).2,
      sq_nonneg ((om ^ 0 * y).re - (om ^ 1 * y).re)]
  linarith

/-- An approximate zero mode. -/
structure Trial (c : ℂ) (N : ℕ) (l ε K : ℝ) (ψ : G → ℂ) : Prop where
  sec : Sec c ψ
  unit : ‖c‖ = 1
  fins : Fins N ψ
  res : ∀ n, ‖A 0 l ψ n‖ ≤ ε
  size : L1 (N + 2) ψ ≤ K
  ne : ψ (1, 0) ≠ 0

lemma Trial.sup {c N l ε K ψ} (T : Trial c N l ε K ψ) (n) : ‖ψ n‖ ≤ 4 * K := by
  obtain ⟨p, q, e⟩ := T.sec.wedge T.unit n
  --> p q : ℕ;  e : ‖ψ n‖ = ‖ψ (↑p, ↑q)‖
  rw [e]
  --> ⊢ ‖ψ (↑p, ↑q)‖ ≤ 4 * K
  have nn := fun n => mul_nonneg (W_nonneg n) (norm_nonneg (ψ n))
  --> nn : ∀ (n : G), 0 ≤ W n * ‖ψ n‖
  by_cases h : p < N + 2 ∧ q < N + 2
  --> h : p < N + 2 ∧ q < N + 2
  · have a : W (p, q) * ‖ψ (p, q)‖ ≤ L1 (N + 2) ψ := by
      rw [L1, SS, ← Finset.sum_product']
      --> ⊢ W (↑p, ↑q) * ‖ψ (↑p, ↑q)‖ ≤ ∑ x ∈ range (N + 2) ×ˢ range (N + 2), W (↑x.1, ↑x.2) * ‖ψ (↑x.1, ↑x.2)‖
      exact Finset.single_le_sum (f := fun p : ℕ × ℕ => W (p.1, p.2) * ‖ψ (p.1, p.2)‖) (a := (p, q)) (fun _ _ => nn _) (by simpa using h)
    have b : 1 / 4 ≤ W (p, q) := by unfold W; /-> ⊢ 1 / 4 ≤ hh (↑p, ↑q).1 * hh (↑p, ↑q).2 -/ nlinarith [hh_nat p, hh_nat q]
    nlinarith [T.size, norm_nonneg (ψ (p, q))]
  --> h : ¬(p < N + 2 ∧ q < N + 2)
  · rw [T.fins _ (by dsimp only; omega), norm_zero]; /-> ⊢ 0 ≤ 4 * K -/ linarith [T.size, L1_nonneg (N + 2) ψ]

/-- Right and left approximate zero modes, whose Rayleigh quotient decides a sign at distances from `δ` to `η`. -/
structure Pair (c c' : ℂ) (N : ℕ) (l0 ε K C δ η : ℝ) (ψ χ : G → ℂ) : Prop where
  hc : om * c' * c = 1
  R : Trial c N l0 ε K ψ
  L : Trial c' N l0 ε K χ
  gap : ∀ d, δ ≤ d → d ≤ η → |PP (N + 2) χ (A 0 l0 ψ)| +
    ((N + 2) ^ 2 * ε + d * (K * vn)) * (C * (ε + d * (vn * (4 * K)))) < d * |PP (N + 2) χ (V ψ)|

section
variable {c c' : ℂ} {N : ℕ} {l0 ε K C δ η : ℝ} {ψ χ : G → ℂ} (P : Pair c c' N l0 ε K C δ η ψ χ)
include P

lemma Pair.swap : Pair c' c N l0 ε K C δ η χ ψ := by
  refine ⟨by linear_combination P.hc, P.L, P.R, ?_⟩
  --> ⊢ ∀ (d : ℝ), δ ≤ d → d ≤ η → |PP (N + 2) ψ (A 0 l0 χ)| + ((↑N + 2) ^ 2 * ε + d * (K * vn)) * (C * (ε + d * (vn * (4 * K)))) < d * |PP (N + 2) ψ (V χ)|
  rw [PP_comm _ ψ, PP_comm _ ψ, ← green P.L.sec P.L.fins P.R.sec P.hc, ← green_V P.L.sec P.L.fins P.R.sec P.hc]
  --> ⊢ ∀ (d : ℝ), δ ≤ d → d ≤ η → |PP (N + 2) χ (A 0 l0 ψ)| + … < d * |PP (N + 2) χ (V ψ)|
  exact P.gap

lemma Pair.est {l x} (hS : Stable c 1 l C) (h1 : δ ≤ |l - l0|) (h2 : |l - l0| ≤ η) (hx : Sec c x)
    (h : ∀ n, A 1 l x n = ctr n * zz n * ψ n) :
    |(χ (1, 0) * (ψ (1, 0) - x (1, 0))).re / 2 + (l - l0) * PP (N + 2) χ (V ψ)| < |(l - l0) * PP (N + 2) χ (V ψ)| := by
  have se := hx.sub P.R.sec
  --> se : Sec c fun n => x n - ψ n
  have he := hS _ se (ε + |l - l0| * (vn * (4 * K))) fun n => by
    --> n : G  ⊢ ‖A 1 l (fun n => x n - ψ n) n‖ ≤ ε + |l - l0| * (vn * (4 * K))
    rw [show A 1 l (fun n => x n - ψ n) n = -(A 0 l0 ψ n - (l - l0 : ℝ) * V ψ n) by
      have := h n; simp only [A, V_sub] at this ⊢; push_cast at this ⊢; linear_combination this, norm_neg]
    --> ⊢ ‖A 0 l0 ψ n - ↑(l - l0) * V ψ n‖ ≤ ε + |l - l0| * (vn * (4 * K))
    exact norm_sub_le_of_le (P.R.res n) (norm_mul_le_of_le (Complex.norm_real _).le (V_le P.R.sup n))
  --> he : ∀ (n : G), ‖x n - ψ n‖ ≤ C * (ε + |l - l0| * (vn * (4 * K)))
  have l1 : L1 (N + 2) (A 0 l0 χ) ≤ (N + 2) ^ 2 * ε :=
    (SS_le (g := fun _ => ε) fun n => (mul_le_of_le_one_left (norm_nonneg _) (W_le n)).trans (P.L.res n)).trans_eq (by simp [SS]; /-> ⊢ (↑N + 2) * ((↑N + 2) * ε) = (↑N + 2) ^ 2 * ε -/ ring)
  have a := PP_le l1 he
  --> a : |PP (N + 2) (A 0 l0 χ) fun n => x n - ψ n| ≤ (↑N + 2) ^ 2 * ε * (C * (ε + |l - l0| * (vn * (4 * K))))
  rw [← green P.L.sec P.L.fins se P.hc] at a
  --> a : |PP (N + 2) χ (A 0 l0 fun n => x n - ψ n)| ≤ (↑N + 2) ^ 2 * ε * (C * (ε + |l - l0| * (vn * (4 * K))))
  have b := mul_le_mul_of_nonneg_left (PP_le P.L.size (V_le he)) (abs_nonneg (l - l0))
  --> b : |l - l0| * |PP (N + 2) χ (V fun n => x n - ψ n)| ≤ |l - l0| * (K * (vn * (C * (ε + |l - l0| * (vn * (4 * K))))))
  rw [← abs_mul] at b
  --> b : |(l - l0) * PP (N + 2) χ (V fun n => x n - ψ n)| ≤ …
  have e1 : (χ (1, 0) * (ψ (1, 0) - x (1, 0))).re / 2 = SS (N + 2) fun n => ctr n * (W n * (χ n * (zz n * (ψ n - x n))).re) := by
    rw [(by simp [SS, ctr_nat, ite_and] : ∀ f : G → ℝ, (SS (N + 2) fun n => ctr n * f n) = f (1, 0))]
    --> ⊢ (χ (1, 0) * (ψ (1, 0) - x (1, 0))).re / 2 = W (1, 0) * (χ (1, 0) * (zz (1, 0) * (ψ (1, 0) - x (1, 0)))).re
    simp [W, hh, zz]; /-> ⊢ ((χ (1, 0)).re * ((ψ (1, 0)).re - (x (1, 0)).re) - (χ (1, 0)).im * ((ψ (1, 0)).im - (x (1, 0)).im)) / 2 = 2⁻¹ * ((χ (1, 0)).re * ((ψ (1, 0)).re - (x (1, 0)).re) - (χ (1, 0)).im * ((ψ (1, 0)).im - (x (1, 0)).im)) -/ ring
  have e2 : (χ (1, 0) * (ψ (1, 0) - x (1, 0))).re / 2 + (l - l0) * PP (N + 2) χ (V ψ) = PP (N + 2) χ (A 0 l0 ψ) +
      (PP (N + 2) χ (A 0 l0 fun n => x n - ψ n) - (l - l0) * PP (N + 2) χ (V fun n => x n - ψ n)) := by
    simp only [e1, PP, SS_mul, SS_add, SS_sub, ← Complex.re_ofReal_mul, ← Complex.add_re, ← Complex.sub_re]
    --> ⊢ (SS (N + 2) fun n => (↑(ctr n) * (↑(W n) * (χ n * (zz n * (ψ n - x n)))) + ↑(l - l0) * (↑(W n) * (χ n * V ψ n))).re) = SS (N + 2) fun n => (↑(W n) * (χ n * A 0 l0 ψ n) + (↑(W n) * (χ n * A 0 l0 (fun n => x n - ψ n) n) - ↑(l - l0) * (↑(W n) * (χ n * V (fun n => x n - ψ n) n)))).re
    congr 1; funext n; congr 1
    --> n : G  ⊢ … + … = ↑(W n) * (χ n * A 0 l0 ψ n) + …
    have := h n; simp only [A, V_sub] at this ⊢; push_cast at this ⊢
    --> this : (1 + 1 * ↑(ctr n)) * (zz n * x n) - ↑l * V x n = ↑(ctr n) * zz n * ψ n
    --> ⊢ … + (↑l - ↑l0) * (↑(W n) * (χ n * V ψ n)) = ↑(W n) * (χ n * ((1 + 0 * ↑(ctr n)) * (zz n * ψ n) - ↑l0 * V ψ n)) + (↑(W n) * (χ n * ((1 + 0 * ↑(ctr n)) * (zz n * (x n - ψ n)) - ↑l0 * (V x n - V ψ n))) - (↑l - ↑l0) * (↑(W n) * (χ n * (V x n - V ψ n))))
    linear_combination -(W n * χ n) * this
  rw [e2, abs_mul]
  --> ⊢ |PP (N + 2) χ (A 0 l0 ψ) + (PP (N + 2) χ (A 0 l0 fun n => x n - ψ n) - (l - l0) * PP (N + 2) χ (V fun n => x n - ψ n))| < |l - l0| * |PP (N + 2) χ (V ψ)|
  refine ((abs_add_le _ _).trans (add_le_add le_rfl ((abs_sub _ _).trans (add_le_add a b)))).trans_lt ?_
  --> ⊢ |PP (N + 2) χ (A 0 l0 ψ)| + ((↑N + 2) ^ 2 * ε * (C * (ε + |l - l0| * (vn * (4 * K)))) + |l - l0| * (K * (vn * (C * (ε + |l - l0| * (vn * (4 * K))))))) < |l - l0| * |PP (N + 2) χ (V ψ)|
  linarith [P.gap _ h1 h2]

omit P in
lemma Sec.real {c x} (h : Sec c x) : ∃ r : ℝ, x (1, 0) = r := Complex.conj_eq_iff_real.1 (h.m (1, 0)).symm

lemma Pair.exclude {l x} (hS : Stable c 1 l C) (h1 : δ ≤ |l - l0|) (h2 : |l - l0| ≤ η) (hx : Sec c x)
    (h : Null l x) (n) : x n = 0 := by
  have key : ∀ {y}, Sec c y → y (1, 0) = 0 → ∀ n, ctr n * y n = 0 := fun {y} hy h0 n => by
    --> y : G → ℂ;  hy : Sec c y;  h0 : y (1, 0) = 0  ⊢ ↑(ctr n) * y n = 0
    have a : y (-1, 1) = c * y (1, 0) := hy.r (1, 0)
    have b : y (0, -1) = c * y (-1, 1) := by simpa [rot] using hy.r (-1, 1)
    unfold ctr; split_ifs with h
    --> h : n = (1, 0) ∨ n = (-1, 1) ∨ n = (0, -1)  ⊢ ↑1 * y n = 0
    · rcases h with rfl | rfl | rfl <;> simp [a, b, h0]
    --> h : ¬(n = (1, 0) ∨ n = (-1, 1) ∨ n = (0, -1))  ⊢ ↑0 * y n = 0
    · simp
  by_cases h0 : x (1, 0) = 0
  --> h0 : x (1, 0) = 0
  · exact hS.zero hx (fun n => by unfold A; push_cast; linear_combination h n + zz n * key hx h0 n) n
  --> h0 : ¬x (1, 0) = 0
  obtain ⟨r, hr⟩ : ∃ r : ℝ, ψ (1, 0) - r * x (1, 0) = 0 := by
    obtain ⟨a, ha⟩ := hx.real; obtain ⟨b, hb⟩ := P.R.sec.real
    --> a : ℝ;  ha : x (1, 0) = ↑a;  b : ℝ;  hb : ψ (1, 0) = ↑b
    exact ⟨b / a, by push_cast; rw [← ha, ← hb]; field_simp; /-> ⊢ ψ (1, 0) * (1 - 1) = 0 -/ ring⟩
  have := P.est hS h1 h2 (hx.smul r) fun n => by
    --> ⊢ A 1 l (fun n => ↑r * x n) n = ↑(ctr n) * zz n * ψ n
    have := key (P.R.sec.sub (hx.smul r)) hr n
    --> this : ↑(ctr n) * (ψ n - ↑r * x n) = 0
    rw [A, V_mul]; push_cast; /-> ⊢ (1 + 1 * ↑(ctr n)) * (zz n * (↑r * x n)) - ↑l * (↑r * V x n) = ↑(ctr n) * zz n * ψ n -/ linear_combination r * h n - zz n * this
  --> this : |(χ (1, 0) * (ψ (1, 0) - ↑r * x (1, 0))).re / 2 + (l - l0) * PP (N + 2) χ (V ψ)| < |(l - l0) * PP (N + 2) χ (V ψ)|
  simp [hr] at this

lemma Pair.exist (h0 : 0 < δ) (h1 : δ ≤ η) (hS : ∀ l ∈ Set.Icc (l0 - δ) (l0 + δ), Stable c 1 l C) :
    ∃ l ∈ Set.Icc (l0 - δ) (l0 + δ), ∃ x, Sec c x ∧ Null l x ∧ x (1, 0) ≠ 0 := by
  have ex : ∀ l ∈ Set.Icc (l0 - δ) (l0 + δ), ∃ x, Sec c x ∧ ∀ n, A 1 l x n = ctr n * zz n * ψ n := by
    intro l hl
    --> l : ℝ;  hl : l ∈ Set.Icc (l0 - δ) (l0 + δ)
    let w : G → ℂ := fun n => 1 - ctr n / 2
    have w1 : ∀ n, ‖w n‖ ≤ 1 := fun n => by simp only [w, ctr]; /-> n : G  ⊢ ‖1 - ↑(if n = (1, 0) ∨ n = (-1, 1) ∨ n = (0, -1) then 1 else 0) / 2‖ ≤ 1 -/ split_ifs <;> norm_num
    have w2 : ∀ n, (1 + ctr n) * w n = 1 := fun n => by simp only [w, ctr]; /-> n : G  ⊢ (1 + ↑(if n = (1, 0) ∨ n = (-1, 1) ∨ n = (0, -1) then 1 else 0)) * (1 - ↑(if n = (1, 0) ∨ n = (-1, 1) ∨ n = (0, -1) then 1 else 0) / 2) = 1 -/ split_ifs <;> norm_num
    have w3 : Symm 1 w := ⟨fun n => by simp [w, ctr_rot], fun n => by simp [w, ctr_mir, map_ofNat]⟩
    obtain ⟨x, hb, hs, hp, h⟩ := fredholm c True (d := fun n => w n * (l * (zz n)⁻¹)) (y := fun n => w n * (ctr n * ψ n))
      (squeeze_zero_norm (fun n => norm_mul_le_of_le (w1 n) le_rfl) (by simpa using ((inv_tendsto 0).const_mul (l : ℂ)).norm))
      (by simpa using w3.mul (zz_symm.inv l))
      ⟨_, fun n => norm_mul_le_of_le (w1 n) (norm_mul_le_of_le (show _ ≤ 1 by unfold ctr; split_ifs <;> simp) (P.R.sup n))⟩
      ⟨fun n => by rw [w3.r, ctr_rot, P.R.sec.r]; ring, fun n => by simp [w3.m, ctr_mir, P.R.sec.m]⟩
      (fun n h => by simp [P.R.sec.s n (by simpa using h)])
    --> x : G → ℂ;  hb : Bdd x;  hs : Symm c x;  hp : ∀ (n : G), ¬(C1 n ↔ True) → x n = 0
    --> h : ((∃ n, x n ≠ 0) ∧ ∀ (n : G), x n = w n * (↑l * (zz n)⁻¹) * V x n) ∨ ∀ (n : G), x n = w n * (↑l * (zz n)⁻¹) * V x n + w n * (↑(ctr n) * ψ n)
    have hx : Sec c x := ⟨hs, hb, fun n h => hp n (by simpa using h)⟩
    have key : ∀ u : ℂ, (∀ n, x n = w n * (l * (zz n)⁻¹) * V x n + u * (w n * (ctr n * ψ n))) →
        ∀ n, A 1 l x n = u * (ctr n * zz n * ψ n) := fun u h n => by
      --> u : ℂ;  h : ∀ (n : G), x n = w n * (↑l * (zz n)⁻¹) * V x n + u * (w n * (↑(ctr n) * ψ n));  n : G
      --> ⊢ A 1 l x n = u * (↑(ctr n) * zz n * ψ n)
      by_cases c1 : C1 n
      --> c1 : C1 n
      · have z : zz n * (zz n)⁻¹ = 1 := mul_inv_cancel₀ fun h => by simp [zz_eq_zero h, C1] at c1
        rw [A, h n]; push_cast
        --> ⊢ (1 + 1 * ↑(ctr n)) * (zz n * (w n * (↑l * (zz n)⁻¹) * V x n + u * (w n * (↑(ctr n) * ψ n)))) - ↑l * V x n = u * (↑(ctr n) * zz n * ψ n)
        linear_combination (l * V x n + u * (ctr n * zz n * ψ n)) * w2 n + (1 + ctr n) * w n * l * V x n * z
      --> c1 : ¬C1 n
      · have : ∀ e, x (-n + off e) = 0 := fun e => hx.s _ (by rwa [C1_off])
        simp [A, V, this, hx.s n c1, P.R.sec.s n c1]
    rcases h with ⟨⟨n, hn⟩, h⟩ | h
    --> h : ∀ (n : G), x n = w n * (↑l * (zz n)⁻¹) * V x n;  n : G;  hn : x n ≠ 0
    · exact (hn ((hS l hl).zero hx (by simpa only [zero_mul] using key 0 fun n => by linear_combination h n) n)).elim
    --> h : ∀ (n : G), x n = w n * (↑l * (zz n)⁻¹) * V x n + w n * (↑(ctr n) * ψ n)
    · exact ⟨x, hx, by simpa only [one_mul] using key 1 fun n => by linear_combination h n⟩
  choose! x hx he using ex
  --> x : ℝ → G → ℂ;  hx : ∀ l ∈ Set.Icc (l0 - δ) (l0 + δ), Sec c (x l)
  --> he : ∀ l ∈ Set.Icc (l0 - δ) (l0 + δ), ∀ (n : G), A 1 l (x l) n = ↑(ctr n) * zz n * ψ n
  have cont : ContinuousOn (fun l => x l (1, 0)) (Set.Icc (l0 - δ) (l0 + δ)) := by
    intro l hl
    --> l : ℝ;  hl : l ∈ Set.Icc (l0 - δ) (l0 + δ)
    --> ⊢ ContinuousWithinAt (fun l => x l (1, 0)) (Set.Icc (l0 - δ) (l0 + δ)) l
    obtain ⟨M, hM⟩ := (hx l hl).b
    --> M : ℝ;  hM : ∀ (n : G), ‖x l n‖ ≤ M
    rw [ContinuousWithinAt, tendsto_iff_norm_sub_tendsto_zero]
    --> ⊢ Tendsto (fun e => ‖x e (1, 0) - x l (1, 0)‖) (𝓝[Set.Icc (l0 - δ) (l0 + δ)] l) (𝓝 0)
    refine squeeze_zero' (g := fun m => C * (‖((m - l : ℝ) : ℂ)‖ * (vn * M))) (.of_forall fun _ => norm_nonneg _)
      (eventually_nhdsWithin_of_forall fun m hm => hS m hm _ ((hx m hm).sub (hx l hl)) _ (fun n => ?_) _)
      (tendsto_nhdsWithin_of_tendsto_nhds (Continuous.tendsto' (by fun_prop) _ _ (by simp)))
    --> m : ℝ;  hm : m ∈ Set.Icc (l0 - δ) (l0 + δ);  n : G
    --> ⊢ ‖A 1 m (fun n => x m n - x l n) n‖ ≤ ‖↑(m - l)‖ * (vn * M)
    refine le_trans (le_of_eq (congrArg _ ?_)) (norm_mul_le_of_le le_rfl (V_le hM n))
    --> ⊢ A 1 m (fun n => x m n - x l n) n = ↑(m - l) * V (x l) n
    have a := he l hl n; have b := he m hm n
    --> a : A 1 l (x l) n = ↑(ctr n) * zz n * ψ n;  b : A 1 m (x m) n = ↑(ctr n) * zz n * ψ n
    simp only [A, V_sub] at a b ⊢; push_cast at a b ⊢; /-> a : (1 + 1 * ↑(ctr n)) * (zz n * x l n) - ↑l * V (x l) n = ↑(ctr n) * zz n * ψ n;  b : (1 + 1 * ↑(ctr n)) * (zz n * x m n) - ↑m * V (x m) n = ↑(ctr n) * zz n * ψ n  ⊢ (1 + 1 * ↑(ctr n)) * (zz n * (x m n - x l n)) - ↑m * (V (x m) n - V (x l) n) = (↑m - ↑l) * V (x l) n -/ linear_combination b - a
  have le : l0 - δ ≤ l0 + δ := by linarith
  have m1 := Set.left_mem_Icc.2 le
  --> m1 : l0 - δ ∈ Set.Icc (l0 - δ) (l0 + δ)
  have m2 := Set.right_mem_Icc.2 le
  --> m2 : l0 + δ ∈ Set.Icc (l0 - δ) (l0 + δ)
  have a := P.est (hS _ m1) (by simp [abs_of_pos h0]) (by simpa [abs_of_pos h0]) (hx _ m1) (he _ m1)
  --> a : |(χ (1, 0) * (ψ (1, 0) - x (l0 - δ) (1, 0))).re / 2 + (l0 - δ - l0) * PP (N + 2) χ (V ψ)| < |(l0 - δ - l0) * PP (N + 2) χ (V ψ)|
  have b := P.est (hS _ m2) (by simp [abs_of_pos h0]) (by simpa [abs_of_pos h0]) (hx _ m2) (he _ m2)
  --> b : |(χ (1, 0) * (ψ (1, 0) - x (l0 + δ) (1, 0))).re / 2 + (l0 + δ - l0) * PP (N + 2) χ (V ψ)| < |(l0 + δ - l0) * PP (N + 2) χ (V ψ)|
  rw [← Set.uIcc_of_le le] at cont
  --> cont : ContinuousOn (fun l => x l (1, 0)) (Set.uIcc (l0 - δ) (l0 + δ))
  obtain ⟨l, hl, z⟩ := intermediate_value_uIcc (f := fun l => (χ (1, 0) * (ψ (1, 0) - x l (1, 0))).re)
    (Complex.continuous_re.comp_continuousOn (continuousOn_const.mul (continuousOn_const.sub cont))) (show (0 : ℝ) ∈ _ by
      rw [Set.mem_uIcc]
      --> ⊢ … ≤ 0 ∧ 0 ≤ … ∨ (χ (1, 0) * (ψ (1, 0) - x (l0 + δ) (1, 0))).re ≤ 0 ∧ 0 ≤ (χ (1, 0) * (ψ (1, 0) - x (l0 - δ) (1, 0))).re
      rw [sub_sub_cancel_left, neg_mul, abs_neg, abs_lt] at a
      --> a : -|δ * PP (N + 2) χ (V ψ)| < … + -(δ * PP (N + 2) χ (V ψ)) ∧ (χ (1, 0) * (ψ (1, 0) - x (l0 - δ) (1, 0))).re / 2 + -(δ * PP (N + 2) χ (V ψ)) < |δ * PP (N + 2) χ (V ψ)|
      rw [add_sub_cancel_left, abs_lt] at b
      --> b : -|δ * PP (N + 2) χ (V ψ)| < … + δ * PP (N + 2) χ (V ψ) ∧ (χ (1, 0) * (ψ (1, 0) - x (l0 + δ) (1, 0))).re / 2 + δ * PP (N + 2) χ (V ψ) < |δ * PP (N + 2) χ (V ψ)|
      rcases abs_choice (δ * PP (N + 2) χ (V ψ)) with h | h
      --> h : |δ * PP (N + 2) χ (V ψ)| = δ * PP (N + 2) χ (V ψ)
      · right; /-> ⊢ (χ (1, 0) * (ψ (1, 0) - x (l0 + δ) (1, 0))).re ≤ 0 ∧ 0 ≤ (χ (1, 0) * (ψ (1, 0) - x (l0 - δ) (1, 0))).re -/ constructor <;> linarith [a.1, a.2, b.1, b.2]
      --> h : |δ * PP (N + 2) χ (V ψ)| = -(δ * PP (N + 2) χ (V ψ))
      · left; /-> ⊢ (χ (1, 0) * (ψ (1, 0) - x (l0 - δ) (1, 0))).re ≤ 0 ∧ 0 ≤ (χ (1, 0) * (ψ (1, 0) - x (l0 + δ) (1, 0))).re -/ constructor <;> linarith [a.1, a.2, b.1, b.2])
  --> l : ℝ;  hl : l ∈ Set.uIcc (l0 - δ) (l0 + δ)
  --> z : (fun l => (χ (1, 0) * (ψ (1, 0) - x l (1, 0))).re) l = 0
  rw [Set.uIcc_of_le le] at hl
  --> hl : l ∈ Set.Icc (l0 - δ) (l0 + δ)
  have sd := P.R.sec.sub (hx l hl)
  --> sd : Sec c fun n => ψ n - x l n
  have z : ψ (1, 0) - x l (1, 0) = 0 := by
    obtain ⟨a, ha⟩ := sd.real; obtain ⟨b, hb⟩ := P.L.sec.real
    --> a : ℝ;  ha : ψ (1, 0) - x l (1, 0) = ↑a;  b : ℝ;  hb : χ (1, 0) = ↑b
    have := P.L.ne
    --> this : χ (1, 0) ≠ 0
    simp only [ha, hb] at z this ⊢
    --> z : (↑b * ↑a).re = 0;  this : ↑b ≠ 0  ⊢ ↑a = 0
    norm_cast at z this ⊢
    --> z : b * a = 0;  this : ¬b = 0  ⊢ a = 0
    exact (mul_eq_zero.1 z).resolve_left this
  refine ⟨l, hl, x l, hx l hl, fun n => ?_, sub_eq_zero.1 z ▸ P.R.ne⟩
  --> n : G  ⊢ zz n * x l n = ↑l * V (x l) n
  have k : ctr n * (ψ n - x l n) = 0 := by
    have a : ψ (-1, 1) - x l (-1, 1) = _ := sd.r (1, 0)
    --> a : ψ (-1, 1) - x l (-1, 1) = c * (ψ (1, 0) - x l (1, 0))
    have b : ψ (0, -1) - x l (0, -1) = c * (ψ (-1, 1) - x l (-1, 1)) := by simpa [rot] using sd.r (-1, 1)
    unfold ctr; split_ifs with h
    --> h : n = (1, 0) ∨ n = (-1, 1) ∨ n = (0, -1)  ⊢ ↑1 * (ψ n - x l n) = 0
    · rcases h with rfl | rfl | rfl <;> simp [a, b, z]
    --> h : ¬(n = (1, 0) ∨ n = (-1, 1) ∨ n = (0, -1))  ⊢ ↑0 * (ψ n - x l n) = 0
    · simp
  have := he l hl n
  --> this : A 1 l (x l) n = ↑(ctr n) * zz n * ψ n
  unfold A at this; push_cast at this; /-> this : (1 + 1 * ↑(ctr n)) * (zz n * x l n) - ↑l * V (x l) n = ↑(ctr n) * zz n * ψ n -/ linear_combination this + zz n * k

/-- The first magic coupling is within `δ` of `|l0|`. -/
theorem Pair.final (h0 : 0 < δ) (h1 : δ ≤ η) (hS : ∀ l ∈ Set.Icc (l0 - δ) (l0 + δ), Stable c 1 l C)
    (cover : ∀ s < 3, ∀ l, |l| ≤ |l0| → (∃ C, Stable (om ^ s) 0 l C) ∨
      ((om ^ s = c ∨ om ^ s = c') ∧ |l - l0| ≤ η ∧ Stable (om ^ s) 1 l C))
    {a b : ℝ} (h : 0 < a ∧ a ≤ |l0| - δ ∧ |l0| + δ < b) : Claim a ∧ ¬Claim b := by
  obtain ⟨a0, ha, hb⟩ := h
  --> a0 : 0 < a;  ha : a ≤ |l0| - δ;  hb : |l0| + δ < b
  constructor
  --> ⊢ Claim a
  · intro α hα hm
    --> α : ℝ;  hα : 0 < α;  hm : IsMagic α  ⊢ a ≤ α
    by_contra! lt
    --> lt : α < a  ⊢ False
    obtain ⟨l, rfl, s, hs, y, hy, hn, n, ne⟩ := gamma_of_magic hα hm
    --> l : ℝ;  hα : 0 < |l|;  hm : IsMagic |l|;  lt : |l| < a;  s : ℕ;  hs : s < 3;  y : G → ℂ
    --> hy : Sec (om ^ s) y;  hn : Null l y;  n : G;  ne : y n ≠ 0
    have d : δ ≤ |l - l0| := by linarith [abs_sub_abs_le_abs_sub l0 l, abs_sub_comm l l0]
    rcases cover s hs l (by linarith) with ⟨C, h⟩ | ⟨e | e, h2, h⟩
    --> P : Pair c c' N l0 ε K C✝ δ η ψ χ;  hS : ∀ l ∈ Set.Icc (l0 - δ) (l0 + δ), Stable c 1 l C✝
    --> cover : ∀ s < 3, ∀ (l : ℝ), |l| ≤ |l0| → (∃ C, Stable (om ^ s) 0 l C) ∨ (om ^ s = c ∨ om ^ s = c') ∧ |l - l0| ≤ η ∧ Stable (om ^ s) 1 l C✝
    --> h : Stable (om ^ s) 0 l C
    · exact ne (h.zero hy (fun n => by rw [A_zero, hn n, sub_self]) n)
    --> e : om ^ s = c;  h2 : |l - l0| ≤ η;  h : Stable (om ^ s) 1 l C
    · exact ne (P.exclude (e ▸ h) d h2 (e ▸ hy) hn n)
    --> e : om ^ s = c';  h2 : |l - l0| ≤ η;  h : Stable (om ^ s) 1 l C
    · exact ne (P.swap.exclude (e ▸ h) d h2 (e ▸ hy) hn n)
  --> ⊢ ¬Claim b
  · intro h
    --> h : Claim b  ⊢ False
    obtain ⟨l, hl, x, hx, hn, ne⟩ := P.exist h0 h1 hS
    --> l : ℝ;  hl : l ∈ Set.Icc (l0 - δ) (l0 + δ);  x : G → ℂ;  hx : Sec c x;  hn : Null l x
    --> ne : x (1, 0) ≠ 0
    have d := abs_le.1 ((abs_abs_sub_abs_le_abs_sub l l0).trans (abs_le.2 ⟨by linarith [hl.1], by linarith [hl.2]⟩ : _ ≤ δ))
    --> d : -δ ≤ |l| - |l0| ∧ |l| - |l0| ≤ δ
    have pos : 0 < |l| := by linarith [d.1]
    linarith [h _ pos (magic_of_gamma (abs_pos.1 pos) hx hn ne), d.2]

end
end TBG
end

/-! ## What the numerical facts say about the lattice -/
noncomputable section
namespace TBG
open ComplexConjugate Numerics
open Finset (range)
attribute [local irreducible] Numerics.val Numerics.live Numerics.head Numerics.huge Numerics.size Numerics.words
  Numerics.dual Numerics.sec Numerics.trial Numerics.test Numerics.tsize Numerics.rad Numerics.solved Numerics.word
  Numerics.last Numerics.delta Numerics.eps Numerics.eta Numerics.cmax Numerics.mass Numerics.win

lemma td_pos : 0 < td := by norm_num [td]
lemma tn_eq : tn = td * overtone := by norm_num [td, tn, overtone]
lemma vnorm_eq : vnorm = vn := by rw [vnorm, vn, tn_eq, mul_div_cancel_left₀ _ td_pos.ne']
lemma rough_eq (x) : rough x = x := by simp [rough]

def pr (j : ℕ) (x : ℂ) : ℝ := (om ^ j * x).re
lemma pr_add (j x y) : pr j (x + y) = pr j x + pr j y := by simp only [pr, mul_add, Complex.add_re]
lemma pr_sub (j x y) : pr j (x - y) = pr j x - pr j y := by simp only [pr, mul_sub, Complex.sub_re]
lemma pr_zero (j) : pr j 0 = 0 := by simp [pr]
lemma pr_real (j) (r : ℝ) (x) : pr j (r * x) = r * pr j x := by rw [pr, mul_left_comm, Complex.re_ofReal_mul, pr]
lemma pr_om (j k : ℕ) (x) : pr j (om ^ k * x) = pr (j + k) x := by rw [pr, pr, pow_add, mul_assoc]
lemma pr_conj (j x) : pr j (conj x) = pr (2 * j) x := by
  rw [pr, ← Complex.conj_re, map_mul, oms_conj, Complex.conj_conj, ← pow_mul', pr]
lemma pr_mod (j x) : pr j x = pr (j % 3) x := by rw [pr, pow_eq_pow_mod j om_cube, pr]
lemma pr_two (x) : pr 2 x = -(pr 0 x + pr 1 x) := by simp [pr, om_sq]; /-> ⊢ (-1 - om.re) * x.re + om.im * x.im = om.im * x.im - om.re * x.re + -x.re -/ ring
lemma pr_sum (j n) (f : ℕ → ℂ) : pr j (∑ l ∈ range n, f l) = ∑ l ∈ range n, pr j (f l) := by
  simp only [pr, Finset.mul_sum, Complex.re_sum]
lemma pr_zz (j) (p q : ℕ) (x) : pr j (zz (p, q) * x) = p * pr j x - q * pr (j + 2) x := by
  rw [← pr_om, ← pr_real, ← pr_real, ← pr_sub, om_sq]; congr 1; simp [zz]; /-> ⊢ (↑p + ↑q * (1 + om)) * x = ↑p * x - ↑q * ((-1 - om) * x) -/ ring
lemma dot_eq (x y) : dot (pr 0 x) (pr 1 x) (pr 0 y) (pr 1 y) = 1.5 * (x * y).re := by
  simp [dot, pr, om]; /-> ⊢ y.re * (x.re - (-1 / 2 * x.re - √3 / 2 * x.im)) - (-1 / 2 * y.re - √3 / 2 * y.im) * (x.re + 2 * (-1 / 2 * x.re - √3 / 2 * x.im)) = 1.5 * (x.re * y.re - x.im * y.im) -/ linear_combination (-x.im * y.im / 2) * s3
lemma nrm_ge (x : ℂ) : ‖x‖ ≤ nrm (pr 0 x) (pr 1 x) := by
  have : ‖x‖ ^ 2 = 4 / 3 * (pr 0 x ^ 2 + pr 0 x * pr 1 x + pr 1 x ^ 2) := by
    rw [Complex.sq_norm, Complex.normSq_apply]; simp [om, pr]; /-> ⊢ x.re * x.re + x.im * x.im = 4 / 3 * (x.re ^ 2 + x.re * (-1 / 2 * x.re - √3 / 2 * x.im) + (-1 / 2 * x.re - √3 / 2 * x.im) ^ 2) -/ linear_combination (-x.im ^ 2 / 3) * s3
  unfold nrm
  --> ⊢ ‖x‖ ≤ (|pr 0 x| + |pr 1 x| + |pr 0 x + pr 1 x|) * 0.625
  generalize pr 0 x = f at *; generalize pr 1 x = g at *
  --> f g : ℝ;  this : ‖x‖ ^ 2 = 4 / 3 * (f ^ 2 + f * g + g ^ 2)  ⊢ ‖x‖ ≤ (|f| + |g| + |f + g|) * 0.625
  refine le_of_sq_le_sq ?_ (by positivity)
  --> ⊢ ‖x‖ ^ 2 ≤ ((|f| + |g| + |f + g|) * 0.625) ^ 2
  rcases abs_cases f with a | a <;> rcases abs_cases g with b | b <;> rcases abs_cases (f + g) with c | c <;>
    rw [a.1, b.1, c.1, this] <;> nlinarith [a.2, b.2, c.2]

def raw (n v : ℕ) (m : G) : ℂ :=
  if on n v m.1.toNat m.2.toNat = 1 then
    ⟨val v m.1.toNat m.2.toNat 0, -(val v m.1.toNat m.2.toNat 0 + 2 * val v m.1.toNat m.2.toNat 1) / √3⟩ else 0
def vec (s n v : ℕ) : G → ℂ := symOp (om ^ s) fun m => W m * raw n v m

lemma pr_raw (n v m j) : pr j (raw n v m) = comp n v m.1.toNat m.2.toNat j := by
  rw [raw, comp]
  --> ⊢ pr j (if on n v m.1.toNat m.2.toNat = 1 then { re := val v m.1.toNat m.2.toNat 0, im := -(val v m.1.toNat m.2.toNat 0 + 2 * val v m.1.toNat m.2.toNat 1) / √3 } else 0) = if on n v m.1.toNat m.2.toNat = 1 then if j % 3 = 2 then -(val v m.1.toNat m.2.toNat 0 + val v m.1.toNat m.2.toNat 1) else val v m.1.toNat m.2.toNat (j % 3) else 0
  generalize val v _ _ = f
  --> f : ℕ → ℝ
  --> ⊢ pr j (if on n v m.1.toNat m.2.toNat = 1 then { re := f 0, im := -(f 0 + 2 * f 1) / √3 } else 0) = if on n v m.1.toNat m.2.toNat = 1 then if j % 3 = 2 then -(f 0 + f 1) else f (j % 3) else 0
  by_cases h : on n v m.1.toNat m.2.toNat = 1
  --> h : on n v m.1.toNat m.2.toNat = 1
  · have a : pr 0 ⟨f 0, -(f 0 + 2 * f 1) / √3⟩ = f 0 := by simp [pr]
    have b : pr 1 ⟨f 0, -(f 0 + 2 * f 1) / √3⟩ = f 1 := by simp [pr, om]; field_simp; /-> ⊢ -f 0 - (-(2 * f 1) + -f 0) = 2 * f 1 -/ ring
    rw [if_pos h, if_pos h, pr_mod]
    --> ⊢ pr (j % 3) { re := f 0, im := -(f 0 + 2 * f 1) / √3 } = if j % 3 = 2 then -(f 0 + f 1) else f (j % 3)
    obtain e | e | e : j % 3 = 0 ∨ j % 3 = 1 ∨ j % 3 = 2 := by omega
    all_goals simp only [e, pr_two, a, b]; simp
  --> h : ¬on n v m.1.toNat m.2.toNat = 1
  · rw [if_neg h, if_neg h, pr_zero]

lemma raw_supp {n v m} (h : W m * raw n v m ≠ 0) : 0 ≤ m.1 ∧ 0 ≤ m.2 ∧ C1 m ∧ m.1 + m.2 < n := by
  have a : 0 ≤ m.1 := by by_contra! a; /-> a : m.1 < 0  ⊢ False -/ simp [W, hh, a] at h
  have b : 0 ≤ m.2 := by by_contra! a; /-> a : m.2 < 0  ⊢ False -/ simp [W, hh, a] at h
  have c := (ite_ne_right_iff.1 (right_ne_zero_of_mul h)).1
  --> c : on n v m.1.toNat m.2.toNat = 1
  unfold on at c; unfold C1; /-> c : (if (m.1.toNat + 2 * m.2.toNat) % 3 = 1 ∧ m.1.toNat + m.2.toNat < n then live v m.1.toNat m.2.toNat else 0) = 1  ⊢ 0 ≤ m.1 ∧ 0 ≤ m.2 ∧ (m.1 - m.2) % 3 = 1 ∧ m.1 + m.2 < ↑n -/ split_ifs at c <;> omega

lemma vec_sec (s n v) : Sec (om ^ s) (vec s n v) := by
  have f : Fins n fun m => W m * raw n v m := fun m hm => by_contra fun h => by have := raw_supp h; /-> m : G;  hm : ¬(m.1.natAbs < n ∧ m.2.natAbs < n ∧ (m.1 + m.2).natAbs < n);  h : ¬(fun m => ↑(W m) * raw n v m) m = 0;  this : 0 ≤ m.1 ∧ 0 ≤ m.2 ∧ C1 m ∧ m.1 + m.2 < ↑n  ⊢ False -/ omega
  exact symOp_sec s ⟨_, fun m => f.summable.norm.le_tsum m fun _ _ => norm_nonneg _⟩ fun m hm => by_contra fun h => hm (raw_supp h).2.2.1
lemma vec_fins (s n v) : Fins n (vec s n v) := fun m hm => by
  --> ⊢ vec s n v m = 0
  have f : Fins n fun m => W m * raw n v m := fun m hm => by_contra fun h => by have := raw_supp h; /-> hm✝ : ¬(m✝.1.natAbs < n ∧ m✝.2.natAbs < n ∧ (m✝.1 + m✝.2).natAbs < n);  h : ¬(fun m => ↑(W m) * raw n v m) m = 0;  this : 0 ≤ m.1 ∧ 0 ≤ m.2 ∧ C1 m ∧ m.1 + m.2 < ↑n  ⊢ False -/ omega
  simp only [Fins] at f
  --> f : ∀ (n_1 : G), ¬(n_1.1.natAbs < n ∧ n_1.2.natAbs < n ∧ (n_1.1 + n_1.2).natAbs < n) → ↑(W n_1) * raw n v n_1 = 0
  rw [vec, symOp, f m hm, f, f, f, f, f]
  --> ⊢ 0 + (om ^ s) ^ 2 * 0 + om ^ s * 0 + ((starRingEnd ℂ) 0 + (om ^ s) ^ 2 * (starRingEnd ℂ) 0 + om ^ s * (starRingEnd ℂ) 0) = 0
  · simp
  --> ⊢ ¬((mir (rot (rot m))).1.natAbs < n ∧ (mir (rot (rot m))).2.natAbs < n ∧ ((mir (rot (rot m))).1 + (mir (rot (rot m))).2).natAbs < n)
  all_goals simp only [rot, mir]; omega

lemma half_eq (a b : ℕ) : half a b = hh (a - b) := by unfold half hh; /-> ⊢ (if a < b then 0 else if a = b then 0.5 else 1) = if ↑a - ↑b < 0 then 0 else if ↑a - ↑b = 0 then 1 / 2 else 1 -/ split_ifs <;> first | omega | norm_num
lemma wt_eq (p q : ℕ) : wt p q = W (p, q) := by simp [wt, half_eq, W]
lemma piece_eq {n v a c b d j : ℕ} {m : G} (h : m.1 = a - c ∧ m.2 = b - d) : piece n v a c b d j = pr j (W m * raw n v m) := by
  rw [pr_real, pr_raw, W, h.1, h.2, piece, half_eq, half_eq, Int.toNat_sub, Int.toNat_sub]

lemma amp_eq (s n v a b j : ℕ) : amp s n v a b j = pr j (vec s n v (a - 2, b - 2)) := by
  rw [amp, vec, symOp]
  split_ifs with h
  --> h : 2 < a ∧ 2 < b  ⊢ (long)
  · have f : ∀ m : G, m.1 < 0 ∨ m.2 < 0 → W m = 0 := fun m h => by rcases h with h | h <;> simp [W, hh, h]
    have g : ∀ a : ℕ, 2 < a → hh (a - 2) = 1 := fun a h => by rw [hh, if_neg (by omega), if_neg (by omega)]
    rw [f (rot _), f (rot _), f (mir _), f (mir _), f (mir _)]
    --> ⊢ comp n v (a - 2) (b - 2) j = pr j (↑(W (↑a - 2, ↑b - 2)) * raw n v (↑a - 2, ↑b - 2) + (om ^ s) ^ 2 * (↑0 * raw n v (rot (↑a - 2, ↑b - 2))) + om ^ s * (↑0 * raw n v (rot (rot (↑a - 2, ↑b - 2)))) + ((starRingEnd ℂ) (↑0 * raw n v (mir (↑a - 2, ↑b - 2))) + (om ^ s) ^ 2 * (starRingEnd ℂ) (↑0 * raw n v (mir (rot (↑a - 2, ↑b - 2)))) + om ^ s * (starRingEnd ℂ) (↑0 * raw n v (mir (rot (rot (↑a - 2, ↑b - 2)))))))
    · simp [W, g, h.1, h.2, pr_raw]; /-> ⊢ comp n v (a - 2) (b - 2) j = comp n v (↑a - 2).toNat (↑b - 2).toNat j -/ congr 1 <;> omega
    --> ⊢ (mir (rot (rot (↑a - 2, ↑b - 2)))).1 < 0 ∨ (mir (rot (rot (↑a - 2, ↑b - 2)))).2 < 0
    all_goals simp only [rot, mir]; omega
  --> h : ¬(2 < a ∧ 2 < b)  ⊢ (long)
  · simp only [pr_add, ← pow_mul, pr_om, pr_conj]
    refine congrArg₂ _ (congrArg₂ _ (congrArg₂ _ ?_ ?_) ?_) (congrArg₂ _ (congrArg₂ _ ?_ ?_) ?_) <;>
      refine piece_eq ?_ <;> simp only [rot, mir] <;> omega
lemma amp_at (s n v p q j : ℕ) : amp s n v (p + 2) (q + 2) j = pr j (vec s n v (p, q)) := by simp [amp_eq]
lemma dop_eq (s n v p q j : ℕ) : dop s n v p q j = pr j (zz (p, q) * vec s n v (p, q)) := by
  rw [dop, amp_at, amp_at, pr_zz]
lemma vop_eq (s n v p q j : ℕ) : vop s n v p q j = td * pr j (V (vec s n v) (p, q)) := by
  have f : ∀ a b j : ℕ, amp s n v a b (2 * (j + s * 2)) = pr j (vec s n v (2 - b, 2 - a)) := fun a b j => by
    --> a b : ℕ  ⊢ amp s n v a b (2 * (j + s * 2)) = pr j (vec s n v (2 - ↑b, 2 - ↑a))
    rw [amp_eq, ← pr_conj, ← pr_om, pow_mul, pow_two, mul_assoc, ← (vec_sec s n v).m, ← (vec_sec s n v).r, ← (vec_sec s n v).r]
    --> ⊢ pr j (vec s n v (rot (rot (mir (↑a - 2, ↑b - 2))))) = pr j (vec s n v (2 - ↑b, 2 - ↑a))
    congr 2; /-> ⊢ rot (rot (mir (↑a - 2, ↑b - 2))) = (2 - ↑b, 2 - ↑a) -/ ext <;> simp only [rot, mir] <;> ring
  simp only [vop, f]
  --> ⊢ td * (pr j (vec s n v (2 - ↑(p + 3), 2 - ↑(q + 2))) + pr (j + 1) (vec s n v (2 - ↑(p + 1), 2 - ↑(q + 3))) + pr (j + 2) (vec s n v (2 - ↑(p + 2), 2 - ↑(q + 1)))) + tn * (pr j (vec s n v (2 - ↑p, 2 - ↑(q + 2))) + pr (j + 1) (vec s n v (2 - ↑(p + 4), 2 - ↑q)) + pr (j + 2) (vec s n v (2 - ↑(p + 2), 2 - ↑(q + 4)))) = td * pr j (V (vec s n v) (↑p, ↑q))
  simp only [← pr_om, ← pr_add, ← pr_real, tn_eq]
  --> ⊢ pr j (↑td * (vec s n v (2 - ↑(p + 3), 2 - ↑(q + 2)) + om ^ 1 * vec s n v (2 - ↑(p + 1), 2 - ↑(q + 3)) + om ^ 2 * vec s n v (2 - ↑(p + 2), 2 - ↑(q + 1))) + ↑(td * overtone) * (vec s n v (2 - ↑p, 2 - ↑(q + 2)) + om ^ 1 * vec s n v (2 - ↑(p + 4), 2 - ↑q) + om ^ 2 * vec s n v (2 - ↑(p + 2), 2 - ↑(q + 4)))) = pr j (↑td * V (vec s n v) (↑p, ↑q))
  congr 1
  --> ⊢ … + … = ↑td * V (vec s n v) (↑p, ↑q)
  simp [V, Fin.sum_univ_six, cf, off]; ring_nf

lemma SS_le_sum {N} {f : G → ℝ} {g : ℕ → ℕ → ℝ} (h : ∀ p q : ℕ, f (p, q) ≤ g p q) :
    SS N f ≤ ∑ p ∈ range N, ∑ q ∈ range N, g p q := by unfold SS; gcongr; /-> p : ℕ;  a✝¹ : p ∈ range N;  q : ℕ;  a✝ : q ∈ range N  ⊢ f (↑p, ↑q) ≤ g p q -/ exact h _ _

lemma test_of {s v p q j : ℕ} {κ l K : ℝ} (h : Numerics.tsum s v ≤ K ∧ terr s v κ l p q j ≤ 1 / 32) :
    Test (om ^ (2 * s + 2)) tsize κ l K (p, q) ((0.5 : ℝ) * (om ^ j + om ^ twin s p q j)) (vec (2 * s + 2) tsize v) := by
  refine ⟨vec_sec _ _ _, vec_fins _ _ _, le_trans ?_ h.1, le_trans ?_ h.2⟩ <;>
    refine SS_le_sum fun a b => ?_
  --> a b : ℕ
  --> ⊢ W (↑a, ↑b) * ‖vec (2 * s + 2) tsize v (↑a, ↑b)‖ ≤ wt a b * nrm (tval s v a b 0) (tval s v a b 1)
  · simp only [tval, amp_at, wt_eq]
    --> ⊢ … ≤ W (↑a, ↑b) * nrm (pr 0 (vec (2 * s + 2) tsize v (↑a, ↑b))) (pr 1 (vec (2 * s + 2) tsize v (↑a, ↑b)))
    exact mul_le_mul_of_nonneg_left (nrm_ge _) (W_nonneg _)
  --> a b : ℕ
  --> ⊢ ‖↑(W (↑a, ↑b)) * A κ l (vec (2 * s + 2) tsize v) (↑a, ↑b) - if (↑a, ↑b) = (↑p, ↑q) then ↑0.5 * (om ^ j + om ^ twin s p q j) else 0‖ ≤ nrm (tres s v κ l p q j a b 0) (tres s v κ l p q j a b 1)
  · have e : ∀ c j, pr c (om ^ j) = unit (c + j) := fun c j => by
      --> h : Numerics.tsum s v ≤ K ∧ terr s v κ l p q j✝ ≤ 1 / 32;  c : ℕ  ⊢ pr c (om ^ j) = unit (c + j)
      rw [unit, ← mul_one (om ^ j), pr_om, pr_mod]
      --> ⊢ pr ((c + j) % 3) 1 = if (c + j) % 3 = 0 then 1 else -0.5
      obtain e | e | e : (c + j) % 3 = 0 ∨ (c + j) % 3 = 1 ∨ (c + j) % 3 = 2 := by omega
      all_goals simp only [e, pr_two]; norm_num [pr, om]
    refine (nrm_ge _).trans_eq ?_
    --> ⊢ nrm (pr 0 (… - …)) (pr 1 (↑(W (↑a, ↑b)) * A κ l (vec (2 * s + 2) tsize v) (↑a, ↑b) - if (↑a, ↑b) = (↑p, ↑q) then ↑0.5 * (om ^ j + om ^ twin s p q j) else 0)) = …
    simp only [tres, thop, dop_eq, vop_eq, wt_eq, A, pr_sub, pr_real, ctr_nat, apply_ite (pr _), pr_add, e, pr_zero,
      mul_div_cancel_left₀ _ td_pos.ne', Prod.mk.injEq, Nat.cast_inj]

lemma stable_of (F : Facts) {s i : ℕ} (hs : s < 3) (hi : i < steps s) {l : ℝ} (h1 : node s i ≤ l) (h2 : l ≤ node s (i + 1))
    (hl : |l| * vn ≤ 3 / 4 * rad) : Stable (om ^ s) (stiff s i) l (8 * bnd s i + 4) := by
  obtain ⟨⟨r1, r2, -⟩, T, -, B, -⟩ := F
  --> r1 : 1 ≤ rad;  r2 : rad ≤ tsize
  --> T : ∀ s < 3, ∀ i < steps s, ∀ p < rad, ∀ q < rad, ∀ j < 2, (p + 2 * q) % 3 ≠ 1 ∨ rad ^ 2 ≤ p ^ 2 + p * q + q ^ 2 ∨ (∀ e < 2, Numerics.tsum s (test s i e p q j) ≤ bnd s i ∧ terr s (test s i e p q j) (↑(stiff s i)) (node s (i + e)) p q j ≤ 1 / 32) ∧ (node s (i + 1) - node s i) * tdiff s (test s i 0 p q j) (test s i 1 p q j) ≤ 11 / 8
  --> B : ∀ s < 3, ∀ i < steps s, 0 ≤ bnd s i ∧ (stiff s i = 0 ∨ stiff s i = 1 ∧ (s = sec 0 ∨ s = sec dual) ∧ lam - eta ≤ node s i ∧ node s (i + 1) ≤ lam + eta ∧ 8 * bnd s i + 4 ≤ cmax)
  refine stable_of_tests (c' := om ^ (2 * s + 2)) (N := tsize) (R := rad) (by linear_combination oms_cube (s + 1)) (by simp)
    (Nat.cast_nonneg _) h1 h2 (B s hs i hi).1 (by exact_mod_cast r1) hl fun p q c1 hz => ?_
  --> p q : ℕ;  c1 : C1 (↑p, ↑q);  hz : ‖zz (↑p, ↑q)‖ < ↑rad
  --> ⊢ p < tsize + 2 ∧ q < tsize + 2 ∧ ∀ j < 2, ∃ u g0 g1, Test (om ^ (2 * s + 2)) tsize (↑(stiff s i)) (node s i) (bnd s i) (↑p, ↑q) u g0 ∧ Test (om ^ (2 * s + 2)) tsize (↑(stiff s i)) (node s (i + 1)) (bnd s i) (↑p, ↑q) u g1 ∧ ((node s (i + 1) - node s i) * L1 (tsize + 2) fun n => V g1 n - V g0 n) ≤ 11 / 8 ∧ ∀ (x : G → ℂ), Sec (om ^ s) x → (om ^ j * x (↑p, ↑q)).re = (u * x (↑p, ↑q)).re
  have z : p ^ 2 + p * q + q ^ 2 < rad ^ 2 := by
    have := pow_lt_pow_left₀ hz (norm_nonneg _) two_ne_zero
    --> this : ‖zz (↑p, ↑q)‖ ^ 2 < ↑rad ^ 2
    rw [zz_sq] at this; dsimp only at this; /-> this : ↑↑p ^ 2 + ↑↑p * ↑↑q + ↑↑q ^ 2 < ↑rad ^ 2 -/ exact_mod_cast this
  have hp : p < rad := lt_of_pow_lt_pow_left' 2 (by omega)
  have hq : q < rad := lt_of_pow_lt_pow_left' 2 (by omega)
  refine ⟨by omega, by omega, fun j hj => ?_⟩
  --> j : ℕ;  hj : j < 2
  obtain ⟨a, b⟩ := ((T s hs i hi p hp q hq j hj).resolve_left (by simp only [C1] at c1; omega)).resolve_left z.not_ge
  --> a : ∀ e < 2, Numerics.tsum s (test s i e p q j) ≤ bnd s i ∧ terr s (test s i e p q j) (↑(stiff s i)) (node s (i + e)) p q j ≤ 1 / 32
  --> b : (node s (i + 1) - node s i) * tdiff s (test s i 0 p q j) (test s i 1 p q j) ≤ 11 / 8
  refine ⟨_, _, _, test_of (a 0 (by norm_num)), test_of (a 1 (by norm_num)),
    le_trans (mul_le_mul_of_nonneg_left ?_ (by linarith)) b, fun x hx => ?_⟩
  swap
  --> x : G → ℂ;  hx : Sec (om ^ s) x
  --> ⊢ (om ^ j * x (↑p, ↑q)).re = (↑0.5 * (om ^ j + om ^ twin s p q j) * x (↑p, ↑q)).re
  · have : pr (twin s p q j) (x (p, q)) = pr j (x (p, q)) := by
      unfold twin; split_ifs with h h
      --> h : q = 0  ⊢ pr (2 * j) (x (↑p, ↑q)) = pr j (x (↑p, ↑q))
      · rw [← pr_conj, ← hx.m]; /-> ⊢ pr j (x (mir (↑p, ↑q))) = pr j (x (↑p, ↑q)) -/ simp [h, mir]
      --> h✝ : ¬q = 0;  h : p = 0  ⊢ pr (2 * (j + s)) (x (↑p, ↑q)) = pr j (x (↑p, ↑q))
      · rw [← pr_conj, ← pr_om, ← hx.m, ← hx.r]; /-> ⊢ pr j (x (rot (mir (↑p, ↑q)))) = pr j (x (↑p, ↑q)) -/ simp [h, mir, rot]
      --> h✝ : ¬q = 0;  h : ¬p = 0  ⊢ pr j (x (↑p, ↑q)) = pr j (x (↑p, ↑q))
      · rfl
    rw [mul_assoc, Complex.re_ofReal_mul, add_mul, Complex.add_re]
    --> ⊢ (om ^ j * x (↑p, ↑q)).re = 0.5 * ((om ^ j * x (↑p, ↑q)).re + (om ^ twin s p q j * x (↑p, ↑q)).re)
    unfold pr at this; /-> this : (om ^ twin s p q j * x (↑p, ↑q)).re = (om ^ j * x (↑p, ↑q)).re -/ linarith
  --> ⊢ (L1 (tsize + 2) fun n => V (vec (2 * s + 2) tsize (test s i 1 p q j)) n - V (vec (2 * s + 2) tsize (test s i 0 p q j)) n) ≤ tdiff s (test s i 0 p q j) (test s i 1 p q j)
  refine SS_le_sum fun a b => ?_
  --> a b : ℕ
  --> ⊢ W (↑a, ↑b) * ‖(fun n => …) (↑a, ↑b)‖ ≤ wt a b * nrm (thop s (test s i 1 p q j) a b 0 - thop s (test s i 0 p q j) a b 0) (thop s (test s i 1 p q j) a b 1 - thop s (test s i 0 p q j) a b 1)
  simp only [thop, vop_eq, wt_eq, mul_div_cancel_left₀ _ td_pos.ne', ← pr_sub]
  --> ⊢ W (↑a, ↑b) * ‖V … (↑a, ↑b) - V … (↑a, ↑b)‖ ≤ W (↑a, ↑b) * nrm (pr 0 (V (vec (2 * s + 2) tsize (test s i 1 p q j)) (↑a, ↑b) - V (vec (2 * s + 2) tsize (test s i 0 p q j)) (↑a, ↑b))) (pr 1 (V (vec (2 * s + 2) tsize (test s i 1 p q j)) (↑a, ↑b) - V (vec (2 * s + 2) tsize (test s i 0 p q j)) (↑a, ↑b)))
  exact mul_le_mul_of_nonneg_left (nrm_ge _) (W_nonneg _)

lemma part_sum (l x) : ∑ u ∈ range 2, part u l x = x := by simp [Finset.sum_range_succ, part]
lemma min_sum (a n : ℕ) (x : ℝ) : (∑ m ∈ range (n + 1), if min a n = m then x else 0) = x := by simp
lemma mul_words (f g : ℕ → ℝ) (n) : (∑ m ∈ range (n + 1), ∑ i ∈ range (n + 1), ∑ j ∈ range (n + 1), ∑ u ∈ range 2,
    if min (i + j + u) n = m then part u (i + j) (f i * g j) else 0) = (∑ i ∈ range (n + 1), f i) * ∑ j ∈ range (n + 1), g j := by
  rw [Finset.sum_mul_sum, Finset.sum_comm]
  --> ⊢ (∑ y ∈ range (n + 1), ∑ x ∈ range (n + 1), ∑ j ∈ range (n + 1), ∑ u ∈ range 2, if min (y + j + u) n = x then part u (y + j) (f y * g j) else 0) = ∑ i ∈ range (n + 1), ∑ j ∈ range (n + 1), f i * g j
  refine Finset.sum_congr rfl fun i _ => ?_
  --> i : ℕ;  x✝ : i ∈ range (n + 1)
  --> ⊢ (∑ x ∈ range (n + 1), ∑ j ∈ range (n + 1), ∑ u ∈ range 2, if min (i + j + u) n = x then part u (i + j) (f i * g j) else 0) = ∑ j ∈ range (n + 1), f i * g j
  rw [Finset.sum_comm]
  --> ⊢ (∑ y ∈ range (n + 1), ∑ x ∈ range (n + 1), ∑ u ∈ range 2, if min (i + y + u) n = x then part u (i + y) (f i * g y) else 0) = ∑ j ∈ range (n + 1), f i * g j
  refine Finset.sum_congr rfl fun j _ => ?_
  --> j : ℕ;  x✝ : j ∈ range (n + 1)
  --> ⊢ (∑ x ∈ range (n + 1), ∑ u ∈ range 2, if min (i + j + u) n = x then part u (i + j) (f i * g j) else 0) = f i * g j
  rw [Finset.sum_comm]
  --> ⊢ (∑ y ∈ range 2, ∑ x ∈ range (n + 1), if min (i + j + y) n = x then part y (i + j) (f i * g j) else 0) = f i * g j
  simp only [min_sum, part_sum]
lemma slot_sum {k} (hk : k < 4) (l n) : ∑ m ∈ range (n + 1), slot k l n m = lam ^ k := by
  have p2 : ∑ m ∈ range (last + 1), pow2 m = lam ^ 2 := by simp only [pow2, mul_words, lam, pow_two]
  have p3 : ∑ m ∈ range (last + 1), pow3 m = lam ^ 3 := by simp only [pow3, mul_words, p2]; /-> ⊢ lam ^ 2 * ∑ j ∈ range (last + 1), word j = lam ^ 3 -/ rw [pow_succ _ 2, lam]
  simp only [slot, rough_eq, ite_self]
  --> ⊢ (∑ m ∈ range (n + 1), ∑ j ∈ range (last + 1), if min (j + l) n = m then powers k j else 0) = lam ^ k
  rw [Finset.sum_comm]
  --> ⊢ (∑ y ∈ range (last + 1), ∑ x ∈ range (n + 1), if min (y + l) n = x then powers k y else 0) = lam ^ k
  simp only [min_sum]
  --> ⊢ ∑ x ∈ range (last + 1), powers k x = lam ^ k
  interval_cases k <;> simp [powers, p2, p3, lam]

def lay (side l : ℕ) (n : G) : ℂ := vec (sec side) size (trial side 0 l) n + lam * vec (sec side) size (trial side 1 l) n
def Ψ (side : ℕ) (n : G) : ℂ := ∑ l ∈ range words, lay side l n

lemma Ψ_sec (side) : Sec (om ^ sec side) (Ψ side) := by
  unfold Ψ
  --> ⊢ Sec (om ^ sec side) fun n => ∑ l ∈ range words, lay side l n
  induction words with
  --> ⊢ Sec (om ^ sec side) fun n => ∑ l ∈ range 0, lay side l n
  | zero => simpa using (vec_sec (sec side) 0 0).smul 0
  --> n : ℕ;  ih : Sec (om ^ sec side) fun n_1 => ∑ l ∈ range n, lay side l n_1
  --> ⊢ Sec (om ^ sec side) fun n_1 => ∑ l ∈ range (n + 1), lay side l n_1
  | succ n ih => simp only [Finset.sum_range_succ]; /-> ⊢ Sec (om ^ sec side) fun n_1 => ∑ l ∈ range n, lay side l n_1 + lay side n n_1 -/ exact ih.add ((vec_sec _ _ _).add ((vec_sec _ _ _).smul lam))
lemma Ψ_fins (side) : Fins size (Ψ side) := fun n h => by simp [Ψ, lay, vec_fins _ _ _ n h]
lemma psi_eq (side p q j : ℕ) : psi side p q j = pr j (Ψ side (p, q)) := by
  simp only [psi, tamp, amp_at, near, rough_eq, Ψ, pr_sum, lay, pr_add, pr_real, Finset.sum_add_distrib, Finset.mul_sum]

lemma ham_sum (side p q j : ℕ) :
    ∑ l ∈ range words, ∑ k ∈ range 3, lam ^ k * ham side k l p q j = pr j (td * A 0 lam (Ψ side) (p, q)) := by
  have : V (Ψ side) (p, q) = ∑ l ∈ range words, V (lay side l) (p, q) := by
    simp only [V, Ψ, Finset.mul_sum]; /-> ⊢ ∑ e, ∑ i ∈ range words, cf e * lay side i (-(↑p, ↑q) + off e) = ∑ l ∈ range words, ∑ e, cf e * lay side l (-(↑p, ↑q) + off e) -/ exact Finset.sum_comm
  simp only [A_zero, this, Ψ, Finset.mul_sum, ← Finset.sum_sub_distrib, pr_sum]
  --> ⊢ … = ∑ l ∈ range words, pr j (↑td * (zz (↑p, ↑q) * lay side l (↑p, ↑q) - ↑lam * V (lay side l) (↑p, ↑q)))
  refine Finset.sum_congr rfl fun l _ => ?_
  --> l : ℕ;  x✝ : l ∈ range words
  --> ⊢ ∑ k ∈ range 3, lam ^ k * ham side k l p q j = pr j (↑td * (zz (↑p, ↑q) * lay side l (↑p, ↑q) - ↑lam * V (lay side l) (↑p, ↑q)))
  unfold lay
  --> ⊢ … = pr j (↑td * (zz (↑p, ↑q) * (vec (sec side) size (trial side 0 l) (↑p, ↑q) + ↑lam * vec (sec side) size (trial side 1 l) (↑p, ↑q)) - ↑lam * V (fun n => vec (sec side) size (trial side 0 l) n + ↑lam * vec (sec side) size (trial side 1 l) n) (↑p, ↑q)))
  simp only [V_add, V_mul, mul_add, mul_left_comm (zz _), pr_real, pr_sub, pr_add]
  --> ⊢ … = td * (pr j (zz (↑p, ↑q) * …) + lam * pr j (zz (↑p, ↑q) * …) - (lam * pr j (V (vec (sec side) size (trial side 0 l)) (↑p, ↑q)) + lam * (lam * pr j (V (vec (sec side) size (trial side 1 l)) (↑p, ↑q)))))
  simp [Finset.sum_range_succ, ham, dop_eq, vop_eq]; /-> ⊢ td * … + lam * (td * … - td * …) + -(lam ^ 2 * (td * …)) = td * (pr j (zz (↑p, ↑q) * vec (sec side) size (trial side 0 l) (↑p, ↑q)) + lam * pr j (zz (↑p, ↑q) * vec (sec side) size (trial side 1 l) (↑p, ↑q)) - (lam * pr j (V (vec (sec side) size (trial side 0 l)) (↑p, ↑q)) + lam * (lam * pr j (V (vec (sec side) size (trial side 1 l)) (↑p, ↑q))))) -/ ring

lemma res_eq (side p q j : ℕ) : res side p q j = pr j (td * A 0 lam (Ψ side) (p, q)) := by
  simp only [← ham_sum, res, factor]
  --> ⊢ ∑ m ∈ range (words + 1), ∑ k ∈ range 3, ∑ l ∈ range words, slot k (words - 1 - l) words m * ham side k l p q j = ∑ l ∈ range words, ∑ k ∈ range 3, lam ^ k * ham side k l p q j
  rw [Finset.sum_comm, Finset.sum_comm (s := range words)]
  --> ⊢ ∑ y ∈ range 3, ∑ x ∈ range (words + 1), ∑ l ∈ range words, slot y (words - 1 - l) words x * ham side y l p q j = ∑ y ∈ range 3, ∑ x ∈ range words, lam ^ y * ham side y x p q j
  refine Finset.sum_congr rfl fun k hk => ?_
  --> k : ℕ;  hk : k ∈ range 3
  --> ⊢ ∑ x ∈ range (words + 1), ∑ l ∈ range words, slot k (words - 1 - l) words x * ham side k l p q j = ∑ x ∈ range words, lam ^ k * ham side k x p q j
  rw [Finset.sum_comm]
  --> ⊢ ∑ y ∈ range words, ∑ x ∈ range (words + 1), slot k (words - 1 - y) words x * ham side k y p q j = …
  simp only [← Finset.sum_mul, slot_sum ((Finset.mem_range.1 hk).trans (by norm_num))]

lemma kind_zero {p q : ℕ} (h : kind p q = 0) (side l) : Ψ side (p, q) = 0 ∧ A 0 l (Ψ side) (p, q) = 0 := by
  suffices Ψ side (p, q) = 0 ∧ V (Ψ side) (p, q) = 0 by simp [A, this.1, this.2]
  by_cases c : C1 (p, q)
  --> c : C1 (↑p, ↑q)
  · have : ¬p + q < size + 2 := by simp only [C1] at c; unfold kind at h; /-> h : (if p + q < size + 2 ∧ (p + 2 * q) % 3 = 1 then if solved p q = 1 then 1 else 2 else 0) = 0;  c : (↑p - ↑q) % 3 = 1 -/ split_ifs at h <;> omega
    exact ⟨Ψ_fins side _ (by dsimp only; omega), (Ψ_fins side).V _ (by dsimp only; /-> ⊢ ¬((↑p).natAbs < size + 2 ∧ (↑q).natAbs < size + 2 ∧ (↑p + ↑q).natAbs < size + 2) -/ omega)⟩
  --> c : ¬C1 (↑p, ↑q)
  · exact ⟨(Ψ_sec side).s _ c, Finset.sum_eq_zero fun e _ => mul_eq_zero_of_right _ ((Ψ_sec side).s _ (by rwa [C1_off]))⟩
lemma kind_cases (p q) : kind p q = 0 ∨ (p < size + 2 ∧ q < size + 2 ∧ (kind p q = 1 ∨ kind p q = 2)) := by
  unfold kind; /-> ⊢ (if p + q < size + 2 ∧ (p + 2 * q) % 3 = 1 then if solved p q = 1 then 1 else 2 else 0) = 0 ∨ p < size + 2 ∧ q < size + 2 ∧ ((if p + q < size + 2 ∧ (p + 2 * q) % 3 = 1 then if solved p q = 1 then 1 else 2 else 0) = 1 ∨ (if p + q < size + 2 ∧ (p + 2 * q) % 3 = 1 then if solved p q = 1 then 1 else 2 else 0) = 2) -/ split_ifs <;> omega

lemma solved_zero (F : Facts) {side p q : ℕ} (hs : side < dual + 1) (h : kind p q ≠ 2) : A 0 lam (Ψ side) (p, q) = 0 := by
  obtain k | ⟨hp, hq, k⟩ := kind_cases p q
  --> k : kind p q = 0
  · exact (kind_zero k _ _).2
  --> hp : p < size + 2;  hq : q < size + 2;  k : kind p q = 1 ∨ kind p q = 2
  have z := (F.2.2.2.2.2.1 side hs p hp q hq).1.resolve_left (by omega)
  --> z : ∀ j < 2, ∀ k < 3, ∑ l ∈ range words, ham side k l p q j = 0
  have : ∀ j < 2, pr j (td * A 0 lam (Ψ side) (p, q)) = 0 := fun j hj => by
    --> j : ℕ;  hj : j < 2  ⊢ pr j (↑td * A 0 lam (Ψ side) (↑p, ↑q)) = 0
    rw [← ham_sum, Finset.sum_comm]
    --> ⊢ ∑ y ∈ range 3, ∑ x ∈ range words, lam ^ y * ham side y x p q j = 0
    exact Finset.sum_eq_zero fun k hk => by rw [← Finset.mul_sum, z j hj k (Finset.mem_range.1 hk), mul_zero]
  simpa [this, nrm, td_pos.ne', -Complex.norm_mul, -norm_mul] using nrm_ge (td * A 0 lam (Ψ side) (p, q))

lemma trial_of (F : Facts) {side} (hs : side < dual + 1) : Trial (om ^ sec side) size lam eps mass (Ψ side) := by
  have ⟨_, _, _, _, ⟨_, _, _, _, _, _, _, _, e0, _⟩, R, M, _⟩ := F
  --> left✝¹¹ : 1 ≤ rad ∧ rad ≤ tsize ∧ |lam| * vnorm ≤ 3 / 4 * ↑rad
  --> left✝¹⁰ : ∀ s < 3, ∀ i < steps s, ∀ p < rad, ∀ q < rad, ∀ j < 2, (p + 2 * q) % 3 ≠ 1 ∨ rad ^ 2 ≤ p ^ 2 + p * q + q ^ 2 ∨ (∀ e < 2, Numerics.tsum s (test s i e p q j) ≤ bnd s i ∧ terr s (test s i e p q j) (↑(stiff s i)) (node s (i + e)) p q j ≤ 1 / 32) ∧ (node s (i + 1) - node s i) * tdiff s (test s i 0 p q j) (test s i 1 p q j) ≤ 11 / 8
  --> left✝⁹ : ∀ s < 3, node s 0 ≤ -|lam| ∧ |lam| < node s (steps s)
  --> left✝⁸ : ∀ s < 3, ∀ i < steps s, 0 ≤ bnd s i ∧ (stiff s i = 0 ∨ stiff s i = 1 ∧ (s = sec 0 ∨ s = sec dual) ∧ lam - eta ≤ node s i ∧ node s (i + 1) ≤ lam + eta ∧ 8 * bnd s i + 4 ≤ cmax)
  --> left✝⁷ : sec 0 < 3;  left✝⁶ : (1 + sec dual + sec 0) % 3 = 0;  left✝⁵ : win < steps (sec 0)
  --> left✝⁴ : stiff (sec 0) win = 1;  left✝³ : node (sec 0) win ≤ lam - delta
  --> left✝² : lam + delta ≤ node (sec 0) (win + 1);  left✝¹ : 0 < delta;  left✝ : delta ≤ eta
  --> e0 : 0 ≤ eps;  right✝¹ : (|lam| + delta) * vnorm ≤ 3 / 4 * ↑rad
  --> R : ∀ side < dual + 1, ∀ p < size + 2, ∀ q < size + 2, (kind p q ≠ 1 ∨ ∀ j < 2, ∀ k < 3, ∑ l ∈ range words, ham side k l p q j = 0) ∧ (kind p q ≠ 2 ∨ nrm (res side p q 0) (res side p q 1) ≤ td * eps)
  --> M : ∀ side < dual + 1, psi side 1 0 0 ≠ 0 ∧ (∑ p ∈ range (size + 2), ∑ q ∈ range (size + 2), if kind p q = 0 then 0 else wt p q * nrm (psi side p q 0) (psi side p q 1)) ≤ mass
  --> right✝ : (0 < margin delta ∧ 0 < margin eta ∧ 0 ≤ cmax) ∧ True
  refine ⟨Ψ_sec _, by simp, Ψ_fins _, fun n => ?_, le_trans ?_ (M side hs).2, fun h => (M side hs).1 ?_⟩
  --> n : G  ⊢ ‖A 0 lam (Ψ side) n‖ ≤ eps
  · obtain ⟨p, q, e⟩ := ((Ψ_sec side).A 0 lam).wedge (by simp) n
    --> p q : ℕ;  e : ‖A 0 lam (Ψ side) n‖ = ‖A 0 lam (Ψ side) (↑p, ↑q)‖
    rw [e]
    --> ⊢ ‖A 0 lam (Ψ side) (↑p, ↑q)‖ ≤ eps
    by_cases k : kind p q = 2
    --> k : kind p q = 2
    · have c := (kind_cases p q).resolve_left (by omega)
      --> c : p < size + 2 ∧ q < size + 2 ∧ (kind p q = 1 ∨ kind p q = 2)
      have := (R side hs p c.1 q c.2.1).2.resolve_left (by omega)
      --> this : nrm (res side p q 0) (res side p q 1) ≤ td * eps
      rw [res_eq, res_eq] at this
      --> this : nrm (pr 0 (↑td * A 0 lam (Ψ side) (↑p, ↑q))) (pr 1 (↑td * A 0 lam (Ψ side) (↑p, ↑q))) ≤ td * eps
      have := (nrm_ge _).trans this
      --> this : ‖↑td * A 0 lam (Ψ side) (↑p, ↑q)‖ ≤ td * eps
      rw [norm_mul, Complex.norm_real, Real.norm_of_nonneg td_pos.le] at this
      --> this : td * ‖A 0 lam (Ψ side) (↑p, ↑q)‖ ≤ td * eps
      exact le_of_mul_le_mul_left this td_pos
    --> k : ¬kind p q = 2
    · rwa [solved_zero F hs k, norm_zero]
  --> ⊢ L1 (size + 2) (Ψ side) ≤ ∑ p ∈ range (size + 2), ∑ q ∈ range (size + 2), if kind p q = 0 then 0 else wt p q * nrm (psi side p q 0) (psi side p q 1)
  · refine SS_le_sum fun p q => ?_
    --> p q : ℕ
    --> ⊢ W (↑p, ↑q) * ‖Ψ side (↑p, ↑q)‖ ≤ if kind p q = 0 then 0 else wt p q * nrm (psi side p q 0) (psi side p q 1)
    split_ifs with k
    --> k : kind p q = 0  ⊢ W (↑p, ↑q) * ‖Ψ side (↑p, ↑q)‖ ≤ 0
    · simp [(kind_zero k side 0).1]
    --> k : ¬kind p q = 0  ⊢ W (↑p, ↑q) * ‖Ψ side (↑p, ↑q)‖ ≤ wt p q * nrm (psi side p q 0) (psi side p q 1)
    · simp only [psi_eq, wt_eq]
      --> ⊢ W (↑p, ↑q) * ‖Ψ side (↑p, ↑q)‖ ≤ W (↑p, ↑q) * nrm (pr 0 (Ψ side (↑p, ↑q))) (pr 1 (Ψ side (↑p, ↑q)))
      exact mul_le_mul_of_nonneg_left (nrm_ge _) (W_nonneg _)
  --> h : Ψ side (1, 0) = 0  ⊢ psi side 1 0 0 = 0
  · simp [psi_eq, h, pr_zero]

lemma kinetic_eq : kinetic = PP (size + 2) (Ψ dual) (A 0 0 (Ψ 0)) := by
  rw [kinetic, div_eq_iff (by norm_num), mul_comm, PP, SS_mul]
  --> ⊢ (∑ p ∈ range (size + 2), ∑ q ∈ range (size + 2), if kind p q = 0 then 0 else wt p q * energy p q) = SS (size + 2) fun n => 1.5 * (W n * (Ψ dual n * A 0 0 (Ψ 0) n).re)
  refine Finset.sum_congr rfl fun p _ => Finset.sum_congr rfl fun q _ => ?_
  --> p : ℕ;  x✝¹ : p ∈ range (size + 2);  q : ℕ;  x✝ : q ∈ range (size + 2)
  --> ⊢ (if kind p q = 0 then 0 else wt p q * energy p q) = (fun n => …) (↑p, ↑q)
  split_ifs with k
  --> k : kind p q = 0  ⊢ 0 = (fun n => 1.5 * (W n * (Ψ dual n * A 0 0 (Ψ 0) n).re)) (↑p, ↑q)
  · simp [(kind_zero k dual 0).1]
  --> k : ¬kind p q = 0
  --> ⊢ wt p q * energy p q = (fun n => 1.5 * (W n * (Ψ dual n * A 0 0 (Ψ 0) n).re)) (↑p, ↑q)
  have e : ∀ j, (if dual = 0 then pr j (Ψ 0 (p, q)) else pr j (Ψ dual (p, q))) = pr j (Ψ dual (p, q)) := fun j => by
    --> j : ℕ  ⊢ (if dual = 0 then pr j (Ψ 0 (↑p, ↑q)) else pr j (Ψ dual (↑p, ↑q))) = pr j (Ψ dual (↑p, ↑q))
    split_ifs with h <;> simp [*]
  simp only [energy, psi_eq, e, wt_eq]
  --> ⊢ W (↑p, ↑q) * dot (pr 0 (Ψ dual (↑p, ↑q))) (pr 1 (Ψ dual (↑p, ↑q))) (↑p * pr 0 (Ψ 0 (↑p, ↑q)) + ↑q * (pr 0 (Ψ 0 (↑p, ↑q)) + pr 1 (Ψ 0 (↑p, ↑q)))) (↑p * pr 1 (Ψ 0 (↑p, ↑q)) - ↑q * pr 0 (Ψ 0 (↑p, ↑q))) = 1.5 * (W (↑p, ↑q) * (Ψ dual (↑p, ↑q) * A 0 0 (Ψ 0) (↑p, ↑q)).re)
  rw [mul_left_comm, ← dot_eq]
  --> ⊢ … = W (↑p, ↑q) * dot (pr 0 (Ψ dual (↑p, ↑q))) (pr 1 (Ψ dual (↑p, ↑q))) (pr 0 (A 0 0 (Ψ 0) (↑p, ↑q))) (pr 1 (A 0 0 (Ψ 0) (↑p, ↑q)))
  congr 2 <;> simp [A_zero, pr_zz, pr_two, pr_mod 3]; /-> ⊢ ↑p * pr 0 (Ψ 0 (↑p, ↑q)) + … = ↑p * pr 0 (Ψ 0 (↑p, ↑q)) - ↑q * (-pr 1 (Ψ 0 (↑p, ↑q)) + -pr 0 (Ψ 0 (↑p, ↑q))) -/ ring

/-- The coefficients of `lam ^ k` in a trial function, and in `td` times its residual. -/
def Ψk (side k : ℕ) (n : G) : ℂ := ∑ l ∈ range words, vec (sec side) size (trial side k l) n
def Rk (side k : ℕ) (n : G) : ℂ :=
  td * if k = 0 then zz n * Ψk side 0 n else if k = 1 then zz n * Ψk side 1 n - V (Ψk side 0) n else 0 - V (Ψk side 1) n

lemma Ψk_sec (side k) : Sec (om ^ sec side) (Ψk side k) := by
  unfold Ψk
  --> ⊢ Sec (om ^ sec side) fun n => ∑ l ∈ range words, vec (sec side) size (trial side k l) n
  induction words with
  --> ⊢ Sec (om ^ sec side) fun n => ∑ l ∈ range 0, vec (sec side) size (trial side k l) n
  | zero => simpa using (vec_sec (sec side) 0 0).smul 0
  --> n : ℕ;  ih : Sec (om ^ sec side) fun n_1 => ∑ l ∈ range n, vec (sec side) size (trial side k l) n_1
  --> ⊢ Sec (om ^ sec side) fun n_1 => ∑ l ∈ range (n + 1), vec (sec side) size (trial side k l) n_1
  | succ n ih => simp only [Finset.sum_range_succ]; /-> ⊢ Sec (om ^ sec side) fun n_1 => ∑ l ∈ range n, … + vec (sec side) size (trial side k n) n_1 -/ exact ih.add (vec_sec _ _ _)
lemma Ψk_fins (side k) : Fins size (Ψk side k) := fun n h => by simp [Ψk, vec_fins _ _ _ n h]
lemma tamp_sum (side k p q j : ℕ) : ∑ l ∈ range words, tamp side k l p q j = pr j (Ψk side k (p, q)) := by
  simp only [tamp, amp_at, Ψk, pr_sum]
lemma ham_words (side k p q j : ℕ) : ∑ l ∈ range words, ham side k l p q j = pr j (Rk side k (p, q)) := by
  have : ∀ k, V (Ψk side k) (p, q) = ∑ l ∈ range words, V (vec (sec side) size (trial side k l)) (p, q) := fun k => by
    --> ⊢ V (Ψk side k) (↑p, ↑q) = ∑ l ∈ range words, V (vec (sec side) size (trial side k l)) (↑p, ↑q)
    simp only [V, Ψk, Finset.mul_sum]; /-> ⊢ ∑ e, ∑ i ∈ range words, cf e * vec (sec side) size (trial side k i) (-(↑p, ↑q) + off e) = ∑ l ∈ range words, ∑ e, cf e * vec (sec side) size (trial side k l) (-(↑p, ↑q) + off e) -/ exact Finset.sum_comm
  unfold ham Rk
  --> ⊢ (∑ l ∈ range words, if k = 0 then td * dop (sec side) size (trial side 0 l) p q j else if k = 1 then td * dop (sec side) size (trial side 1 l) p q j - vop (sec side) size (trial side 0 l) p q j else -vop (sec side) size (trial side 1 l) p q j) = pr j (↑td * if k = 0 then zz (↑p, ↑q) * Ψk side 0 (↑p, ↑q) else if k = 1 then zz (↑p, ↑q) * Ψk side 1 (↑p, ↑q) - V (Ψk side 0) (↑p, ↑q) else 0 - V (Ψk side 1) (↑p, ↑q))
  split_ifs <;> simp only [this, Ψk, Finset.mul_sum, pr_sum, pr_real, pr_sub, pr_zero, dop_eq, vop_eq, mul_sub] <;> simp

lemma dot_sums (w : ℕ → ℕ → ℝ) (f g : ℕ → ℕ → ℕ → ℕ → ℝ) (L N) :
    ∑ a ∈ range L, ∑ b ∈ range L, ∑ p ∈ range N, ∑ q ∈ range N, w p q * dot (f a p q 0) (f a p q 1) (g b p q 0) (g b p q 1) =
    ∑ p ∈ range N, ∑ q ∈ range N, w p q * dot (∑ a ∈ range L, f a p q 0) (∑ a ∈ range L, f a p q 1)
      (∑ a ∈ range L, g a p q 0) (∑ a ∈ range L, g a p q 1) := by
  have d1 : ∀ (n) (f g : ℕ → ℝ) (x y), ∑ i ∈ range n, dot (f i) (g i) x y = dot (∑ i ∈ range n, f i) (∑ i ∈ range n, g i) x y := by
    simp [dot, Finset.sum_add_distrib, ← Finset.mul_sum]
  have d2 : ∀ (n) (f g : ℕ → ℝ) (x y), ∑ i ∈ range n, dot x y (f i) (g i) = dot x y (∑ i ∈ range n, f i) (∑ i ∈ range n, g i) := by
    simp [dot, ← Finset.sum_mul]
  simp only [Finset.sum_comm (s := range L) (t := range N)]
  --> ⊢ ∑ x ∈ range N, ∑ y ∈ range N, ∑ x_1 ∈ range L, ∑ x_2 ∈ range L, w x y * dot (f x_1 x y 0) (f x_1 x y 1) (g x_2 x y 0) (g x_2 x y 1) = …
  simp only [← Finset.mul_sum, d1, d2]

lemma cross_sum (F : Facts) (s1 k1) {s2 k2} (hs : s2 < dual + 1) (hk : k2 < 3) :
    ∑ a ∈ range words, ∑ b ∈ range words, cross s1 s2 k1 k2 a b = 1.5 * PP (size + 2) (Ψk s1 k1) (Rk s2 k2) := by
  refine Eq.trans ?_ ((dot_sums (fun p q => if kind p q = 2 then wt p q else 0) (tamp s1 k1) (ham s2 k2) words (size + 2)).trans ?_)
  --> ⊢ … = ∑ a ∈ range words, ∑ b ∈ range words, ∑ p ∈ range (size + 2), ∑ q ∈ range (size + 2), (if kind p q = 2 then wt p q else 0) * dot (tamp s1 k1 a p q 0) (tamp s1 k1 a p q 1) (ham s2 k2 b p q 0) (ham s2 k2 b p q 1)
  · unfold cross
    --> ⊢ (∑ a ∈ range words, ∑ b ∈ range words, ∑ p ∈ range (size + 2), ∑ q ∈ range (size + 2), if kind p q ≠ 2 ∨ 0 < p ∧ 0 < q ∧ on size (trial s1 k1 a) p q ≠ 1 then 0 else against s1 k1 a p q (ham s2 k2 b p q 0) (ham s2 k2 b p q 1)) = …
    refine Finset.sum_congr rfl fun a _ => Finset.sum_congr rfl fun b _ => Finset.sum_congr rfl fun p _ => Finset.sum_congr rfl fun q _ => ?_
    --> a : ℕ;  x✝³ : a ∈ range words;  b : ℕ;  x✝² : b ∈ range words;  p : ℕ;  x✝¹ : p ∈ range (size + 2)
    --> q : ℕ;  x✝ : q ∈ range (size + 2)  ⊢ (if … then 0 else …) = …
    by_cases k : kind p q = 2
    swap
    --> k : ¬kind p q = 2
    · simp [k]
    --> k : kind p q = 2
    rw [if_pos k]
    --> ⊢ … = wt p q * …
    split_ifs with h
    --> h : kind p q ≠ 2 ∨ 0 < p ∧ 0 < q ∧ on size (trial s1 k1 a) p q ≠ 1
    --> ⊢ 0 = wt p q * dot (tamp s1 k1 a p q 0) (tamp s1 k1 a p q 1) (ham s2 k2 b p q 0) (ham s2 k2 b p q 1)
    · obtain ⟨hp, hq, h⟩ := h.resolve_left (by omega)
      --> hp : 0 < p;  hq : 0 < q;  h : on size (trial s1 k1 a) p q ≠ 1
      simp [tamp, amp, hp, hq, comp, h, dot]
    --> h : ¬(kind p q ≠ 2 ∨ 0 < p ∧ 0 < q ∧ on size (trial s1 k1 a) p q ≠ 1)
    --> ⊢ against s1 k1 a p q (ham s2 k2 b p q 0) (ham s2 k2 b p q 1) = wt p q * dot (tamp s1 k1 a p q 0) (tamp s1 k1 a p q 1) (ham s2 k2 b p q 0) (ham s2 k2 b p q 1)
    · unfold against; split_ifs with z
      --> z : ham s2 k2 b p q 0 = 0 ∧ ham s2 k2 b p q 1 = 0
      --> ⊢ 0 = wt p q * dot (tamp s1 k1 a p q 0) (tamp s1 k1 a p q 1) (ham s2 k2 b p q 0) (ham s2 k2 b p q 1)
      · simp [z.1, z.2, dot]
      --> z : ¬(ham s2 k2 b p q 0 = 0 ∧ ham s2 k2 b p q 1 = 0)
      --> ⊢ … = wt p q * dot (tamp s1 k1 a p q 0) (tamp s1 k1 a p q 1) (ham s2 k2 b p q 0) (ham s2 k2 b p q 1)
      · rfl
  --> ⊢ ∑ p ∈ range (size + 2), ∑ q ∈ range (size + 2), (if kind p q = 2 then wt p q else 0) * dot (∑ a ∈ range words, tamp s1 k1 a p q 0) (∑ a ∈ range words, tamp s1 k1 a p q 1) (∑ a ∈ range words, ham s2 k2 a p q 0) (∑ a ∈ range words, ham s2 k2 a p q 1) = …
  rw [PP, SS_mul]
  --> ⊢ … = SS (size + 2) fun n => 1.5 * (W n * (Ψk s1 k1 n * Rk s2 k2 n).re)
  refine Finset.sum_congr rfl fun p _ => Finset.sum_congr rfl fun q _ => ?_
  --> p : ℕ;  x✝¹ : p ∈ range (size + 2);  q : ℕ;  x✝ : q ∈ range (size + 2)  ⊢ … = (fun n => …) (↑p, ↑q)
  split_ifs with k
  --> k : kind p q = 2  ⊢ wt p q * … = …
  · simp only [tamp_sum, ham_words, dot_eq, wt_eq]; /-> ⊢ W (↑p, ↑q) * (1.5 * (Ψk s1 k1 (↑p, ↑q) * Rk s2 k2 (↑p, ↑q)).re) = 1.5 * (W (↑p, ↑q) * (Ψk s1 k1 (↑p, ↑q) * Rk s2 k2 (↑p, ↑q)).re) -/ ring
  --> k : ¬kind p q = 2
  --> ⊢ 0 * dot (∑ a ∈ range words, tamp s1 k1 a p q 0) (∑ a ∈ range words, tamp s1 k1 a p q 1) (∑ a ∈ range words, ham s2 k2 a p q 0) (∑ a ∈ range words, ham s2 k2 a p q 1) = (fun n => 1.5 * (W n * (Ψk s1 k1 n * Rk s2 k2 n).re)) (↑p, ↑q)
  obtain h | ⟨hp, hq, h⟩ := kind_cases p q
  --> h : kind p q = 0
  · suffices Ψk s1 k1 (p, q) = 0 by simp [this]
    by_cases c : C1 (p, q)
    --> c : C1 (↑p, ↑q)
    · exact Ψk_fins _ _ _ (by simp only [C1] at c; unfold kind at h; dsimp only; /-> h : (if p + q < size + 2 ∧ (p + 2 * q) % 3 = 1 then if solved p q = 1 then 1 else 2 else 0) = 0;  c : (↑p - ↑q) % 3 = 1  ⊢ ¬((↑p).natAbs < size ∧ (↑q).natAbs < size ∧ (↑p + ↑q).natAbs < size) -/ split_ifs at h <;> omega)
    --> c : ¬C1 (↑p, ↑q)
    · exact (Ψk_sec _ _).s _ c
  --> hp : p < size + 2;  hq : q < size + 2;  h : kind p q = 1 ∨ kind p q = 2
  have z := (F.2.2.2.2.2.1 s2 hs p hp q hq).1.resolve_left (by omega)
  --> z : ∀ j < 2, ∀ k < 3, ∑ l ∈ range words, ham s2 k l p q j = 0
  simp only [ham_words] at z
  --> z : ∀ j < 2, ∀ k < 3, pr j (Rk s2 k (↑p, ↑q)) = 0
  have : Rk s2 k2 (p, q) = 0 := by simpa [z 0 (by norm_num) k2 hk, z 1 (by norm_num) k2 hk, nrm] using nrm_ge (Rk s2 k2 (p, q))
  simp [this]

lemma folded_sum (k) : ∑ a ∈ range words, ∑ b ∈ range words, folded k a b =
    1.5 * PP (size + 2) (Ψk dual k) fun n => zz n * Ψk 0 k n := by
  have sq : ∀ a b, square k a b = ∑ p ∈ range (size + 2), ∑ q ∈ range (size + 2), wt p q *
      zdot p q (tamp dual k a p q 0) (tamp dual k a p q 1) (tamp 0 k b p q 0) (tamp 0 k b p q 1) := fun a b => by
    --> a b : ℕ
    --> ⊢ square k a b = ∑ p ∈ range (size + 2), ∑ q ∈ range (size + 2), wt p q * zdot (↑p) (↑q) (tamp dual k a p q 0) (tamp dual k a p q 1) (tamp 0 k b p q 0) (tamp 0 k b p q 1)
    refine Finset.sum_congr rfl fun p _ => Finset.sum_congr rfl fun q _ => ?_
    --> p : ℕ;  x✝¹ : p ∈ range (size + 2);  q : ℕ;  x✝ : q ∈ range (size + 2)
    --> ⊢ (if 0 < p ∧ 0 < q ∧ (on size (trial dual k a) p q ≠ 1 ∨ on size (trial 0 k b) p q ≠ 1) then 0 else weigh p q (zdot (↑p) (↑q) (tamp dual k a p q 0) (tamp dual k a p q 1) (tamp 0 k b p q 0) (tamp 0 k b p q 1))) = …
    split_ifs with h
    --> h : 0 < p ∧ 0 < q ∧ (on size (trial dual k a) p q ≠ 1 ∨ on size (trial 0 k b) p q ≠ 1)
    --> ⊢ 0 = wt p q * zdot (↑p) (↑q) (tamp dual k a p q 0) (tamp dual k a p q 1) (tamp 0 k b p q 0) (tamp 0 k b p q 1)
    · obtain ⟨hp, hq, h | h⟩ := h <;> simp [tamp, amp, hp, hq, comp, h, zdot]
    --> h : ¬(0 < p ∧ 0 < q ∧ (on size (trial dual k a) p q ≠ 1 ∨ on size (trial 0 k b) p q ≠ 1))
    --> ⊢ weigh p q (zdot (↑p) (↑q) (tamp dual k a p q 0) (tamp dual k a p q 1) (tamp 0 k b p q 0) (tamp 0 k b p q 1)) = wt p q * zdot (↑p) (↑q) (tamp dual k a p q 0) (tamp dual k a p q 1) (tamp 0 k b p q 0) (tamp 0 k b p q 1)
    · rw [weigh, one_div, div_inv_eq_mul, mul_comm]
  trans ∑ a ∈ range words, ∑ b ∈ range words, square k a b
  --> ⊢ ∑ a ∈ range words, ∑ b ∈ range words, folded k a b = ∑ a ∈ range words, ∑ b ∈ range words, square k a b
  · have : ∀ a b, folded k a b + folded k b a = square k a b + square k b a := fun a b => by
      --> a b : ℕ  ⊢ folded k a b + folded k b a = square k a b + square k b a
      by_cases d : dual = 0
      --> d : dual = 0
      · have : square k b a = square k a b := by
          rw [sq, sq, d]; /-> ⊢ ∑ p ∈ range (size + 2), ∑ q ∈ range (size + 2), wt p q * zdot (↑p) (↑q) (tamp 0 k b p q 0) (tamp 0 k b p q 1) (tamp 0 k a p q 0) (tamp 0 k a p q 1) = ∑ p ∈ range (size + 2), ∑ q ∈ range (size + 2), wt p q * zdot (↑p) (↑q) (tamp 0 k a p q 0) (tamp 0 k a p q 1) (tamp 0 k b p q 0) (tamp 0 k b p q 1) -/ exact Finset.sum_congr rfl fun p _ => Finset.sum_congr rfl fun q _ => by unfold zdot; ring
        unfold folded; /-> ⊢ ((if dual ≠ 0 ∨ a = b then square k a b else if a < b then 2 * square k a b else 0) + if dual ≠ 0 ∨ b = a then square k b a else if b < a then 2 * square k b a else 0) = square k a b + square k b a -/ split_ifs <;> first | omega | linarith
      --> d : ¬dual = 0
      · simp [folded, d]
    have := Finset.sum_congr (Eq.refl (range words)) fun a _ => Finset.sum_congr (Eq.refl (range words)) fun b _ => this a b
    --> this : ∑ a ∈ range words, ∑ b ∈ range words, (folded k a b + folded k b a) = ∑ a ∈ range words, ∑ b ∈ range words, (square k a b + square k b a)
    simp only [Finset.sum_add_distrib] at this
    --> this : ∑ x ∈ range words, ∑ x_1 ∈ range words, folded k x x_1 + ∑ x ∈ range words, ∑ x_1 ∈ range words, folded k x_1 x = ∑ x ∈ range words, ∑ x_1 ∈ range words, square k x x_1 + ∑ x ∈ range words, ∑ x_1 ∈ range words, square k x_1 x
    rw [Finset.sum_comm (f := fun a b => folded k b a), Finset.sum_comm (f := fun a b => square k b a)] at this
    --> this : … + ∑ y ∈ range words, ∑ x ∈ range words, folded k y x = … + ∑ y ∈ range words, ∑ x ∈ range words, square k y x
    linarith
  --> ⊢ ∑ a ∈ range words, ∑ b ∈ range words, square k a b = 1.5 * PP (size + 2) (Ψk dual k) fun n => zz n * Ψk 0 k n
  refine Eq.trans ?_ ((dot_sums wt (tamp dual k) (fun l => dop (sec 0) size (trial 0 k l)) words (size + 2)).trans ?_)
  --> ⊢ … = ∑ a ∈ range words, ∑ b ∈ range words, ∑ p ∈ range (size + 2), ∑ q ∈ range (size + 2), wt p q * dot (tamp dual k a p q 0) (tamp dual k a p q 1) (dop (sec 0) size (trial 0 k b) p q 0) (dop (sec 0) size (trial 0 k b) p q 1)
  · simp only [sq]
    --> ⊢ ∑ x ∈ range words, ∑ x_1 ∈ range words, ∑ p ∈ range (size + 2), ∑ q ∈ range (size + 2), wt p q * zdot (↑p) (↑q) (tamp dual k x p q 0) (tamp dual k x p q 1) (tamp 0 k x_1 p q 0) (tamp 0 k x_1 p q 1) = …
    refine Finset.sum_congr rfl fun a _ => Finset.sum_congr rfl fun b _ => Finset.sum_congr rfl fun p _ => Finset.sum_congr rfl fun q _ => ?_
    --> a : ℕ;  x✝³ : a ∈ range words;  b : ℕ;  x✝² : b ∈ range words;  p : ℕ;  x✝¹ : p ∈ range (size + 2)
    --> q : ℕ;  x✝ : q ∈ range (size + 2)
    --> ⊢ wt p q * zdot (↑p) (↑q) (tamp dual k a p q 0) (tamp dual k a p q 1) (tamp 0 k b p q 0) (tamp 0 k b p q 1) = …
    congr 1
    --> ⊢ zdot (↑p) (↑q) (tamp dual k a p q 0) (tamp dual k a p q 1) (tamp 0 k b p q 0) (tamp 0 k b p q 1) = dot (tamp dual k a p q 0) (tamp dual k a p q 1) (dop (sec 0) size (trial 0 k b) p q 0) (dop (sec 0) size (trial 0 k b) p q 1)
    simp [dop_eq, tamp, amp_at, pr_zz, pr_two, pr_mod 3, zdot, dot]; ring
  --> ⊢ ∑ p ∈ range (size + 2), ∑ q ∈ range (size + 2), wt p q * dot (∑ a ∈ range words, tamp dual k a p q 0) (∑ a ∈ range words, tamp dual k a p q 1) (∑ a ∈ range words, dop (sec 0) size (trial 0 k a) p q 0) (∑ a ∈ range words, dop (sec 0) size (trial 0 k a) p q 1) = …
  rw [PP, SS_mul]
  --> ⊢ … = SS (size + 2) fun n => 1.5 * (W n * (Ψk dual k n * (zz n * Ψk 0 k n)).re)
  refine Finset.sum_congr rfl fun p _ => Finset.sum_congr rfl fun q _ => ?_
  --> p : ℕ;  x✝¹ : p ∈ range (size + 2);  q : ℕ;  x✝ : q ∈ range (size + 2)  ⊢ … = (fun n => …) (↑p, ↑q)
  simp only [tamp_sum, dop_eq, ← pr_sum, ← Finset.mul_sum, dot_eq, wt_eq, Ψk]; /-> ⊢ W (↑p, ↑q) * (1.5 * ((∑ l ∈ range words, vec (sec dual) size (trial dual k l) (↑p, ↑q)) * (zz (↑p, ↑q) * ∑ i ∈ range words, vec (sec 0) size (trial 0 k i) (↑p, ↑q))).re) = 1.5 * (W (↑p, ↑q) * ((∑ l ∈ range words, vec (sec dual) size (trial dual k l) (↑p, ↑q)) * (zz (↑p, ↑q) * ∑ i ∈ range words, vec (sec 0) size (trial 0 k i) (↑p, ↑q))).re) -/ ring

lemma gram_sum (F : Facts) (hc : om * om ^ sec dual * om ^ sec 0 = 1) (k1) {k2} (hk : k2 < 3) :
    ∑ a ∈ range words, ∑ b ∈ range words, gram a b k1 k2 = 1.5 * PP (size + 2) (Ψk dual k1) (Rk 0 k2) := by
  unfold gram
  --> ⊢ (∑ a ∈ range words, ∑ b ∈ range words, if k1 = 0 ∧ k2 = 0 then td * folded 0 a b else if k1 = 0 ∧ k2 = 2 then cross 0 dual 1 1 a b - td * folded 1 a b else cross dual 0 k1 k2 a b) = …
  split_ifs with h h
  --> h : k1 = 0 ∧ k2 = 0
  --> ⊢ ∑ x ∈ range words, ∑ x_1 ∈ range words, td * folded 0 x x_1 = 1.5 * PP (size + 2) (Ψk dual k1) (Rk 0 k2)
  · simp only [← Finset.mul_sum, folded_sum, h.1, h.2, PP, SS_mul]
    --> ⊢ (SS (size + 2) fun n => td * (1.5 * (W n * (Ψk dual 0 n * (zz n * Ψk 0 0 n)).re))) = SS (size + 2) fun n => 1.5 * (W n * (Ψk dual 0 n * Rk 0 0 n).re)
    congr 1; funext n; simp [Rk]; /-> n : G  ⊢ td * (1.5 * (W n * ((Ψk dual 0 n).re * ((zz n).re * (Ψk 0 0 n).re - (zz n).im * (Ψk 0 0 n).im) - (Ψk dual 0 n).im * ((zz n).re * (Ψk 0 0 n).im + (zz n).im * (Ψk 0 0 n).re)))) = 1.5 * (W n * ((Ψk dual 0 n).re * (td * ((zz n).re * (Ψk 0 0 n).re - (zz n).im * (Ψk 0 0 n).im)) - (Ψk dual 0 n).im * (td * ((zz n).re * (Ψk 0 0 n).im + (zz n).im * (Ψk 0 0 n).re)))) -/ ring
  --> h✝ : ¬(k1 = 0 ∧ k2 = 0);  h : k1 = 0 ∧ k2 = 2
  --> ⊢ ∑ x ∈ range words, ∑ x_1 ∈ range words, (cross 0 dual 1 1 x x_1 - td * folded 1 x x_1) = …
  · have g := green_V (Ψk_sec dual 0) (Ψk_fins dual 0) (Ψk_sec 0 1) hc
    --> g : PP (size + 2) (Ψk dual 0) (V (Ψk 0 1)) = PP (size + 2) (V (Ψk dual 0)) (Ψk 0 1)
    simp only [Finset.sum_sub_distrib, ← Finset.mul_sum, folded_sum, h.1, h.2, cross_sum F 0 1 (Nat.lt_succ_self _) (show 1 < 3 by norm_num)]
    --> ⊢ 1.5 * PP (size + 2) (Ψk 0 1) (Rk dual 1) - td * (1.5 * PP (size + 2) (Ψk dual 1) fun n => zz n * Ψk 0 1 n) = 1.5 * PP (size + 2) (Ψk dual 0) (Rk 0 2)
    trans -1.5 * td * PP (size + 2) (Ψk dual 0) (V (Ψk 0 1))
    --> ⊢ … = -1.5 * td * PP (size + 2) (Ψk dual 0) (V (Ψk 0 1))
    · rw [g]; simp only [PP, SS_mul, SS_sub]; congr 1; funext n; simp [Rk]; ring
    --> ⊢ -1.5 * td * PP (size + 2) (Ψk dual 0) (V (Ψk 0 1)) = 1.5 * PP (size + 2) (Ψk dual 0) (Rk 0 2)
    · simp only [PP, SS_mul]; congr 1; funext n; simp [Rk]; /-> n : G  ⊢ -(1.5 * td * (W n * ((Ψk dual 0 n).re * (V (Ψk 0 1) n).re - (Ψk dual 0 n).im * (V (Ψk 0 1) n).im))) = 1.5 * (W n * ((Ψk dual 0 n).im * (td * (V (Ψk 0 1) n).im) - (Ψk dual 0 n).re * (td * (V (Ψk 0 1) n).re))) -/ ring
  --> h✝ : ¬(k1 = 0 ∧ k2 = 0);  h : ¬(k1 = 0 ∧ k2 = 2)
  --> ⊢ ∑ x ∈ range words, ∑ x_1 ∈ range words, cross dual 0 k1 k2 x x_1 = 1.5 * PP (size + 2) (Ψk dual k1) (Rk 0 k2)
  · exact cross_sum F _ _ (Nat.succ_pos _) hk

lemma defect_eq (F : Facts) (hc : om * om ^ sec dual * om ^ sec 0 = 1) : defect = |PP (size + 2) (Ψ dual) (A 0 lam (Ψ 0))| := by
  have := td_pos
  --> this : 0 < td
  rw [defect]; congr 1
  --> ⊢ (∑ m ∈ range (2 * words + 1), ∑ l1 ∈ range words, ∑ l2 ∈ range words, ∑ k1 ∈ range 2, ∑ k2 ∈ range 3, ∑ u ∈ range 2, slot (k1 + k2) (2 * words + u - 2 - l1 - l2) (2 * words) m * part u (2 * words - 2 - l1 - l2) (gram l1 l2 k1 k2)) / (1.5 * td) = …
  rw [div_eq_iff (by positivity), mul_comm (PP _ _ _)]
  --> ⊢ ∑ m ∈ range (2 * words + 1), … = 1.5 * td * …
  have push : ∀ (n L M N : ℕ) (f : ℕ → ℕ → ℕ → ℕ → ℕ → ℕ → ℝ),
      ∑ m ∈ range n, ∑ a ∈ range L, ∑ b ∈ range L, ∑ c ∈ range M, ∑ d ∈ range N, ∑ u ∈ range 2, f m a b c d u =
      ∑ c ∈ range M, ∑ d ∈ range N, ∑ a ∈ range L, ∑ b ∈ range L, ∑ u ∈ range 2, ∑ m ∈ range n, f m a b c d u := fun n L M N f => by
    --> n L M N : ℕ;  f : ℕ → ℕ → ℕ → ℕ → ℕ → ℕ → ℝ
    --> ⊢ ∑ m ∈ range n, ∑ a ∈ range L, ∑ b ∈ range L, ∑ c ∈ range M, ∑ d ∈ range N, ∑ u ∈ range 2, f m a b c d u = ∑ c ∈ range M, ∑ d ∈ range N, ∑ a ∈ range L, ∑ b ∈ range L, ∑ u ∈ range 2, ∑ m ∈ range n, f m a b c d u
    simp only [Finset.sum_comm (s := range n), Finset.sum_comm (s := range L) (t := range M), Finset.sum_comm (s := range L) (t := range N)]
  trans ∑ c ∈ range 2, ∑ d ∈ range 3, lam ^ (c + d) * (1.5 * PP (size + 2) (Ψk dual c) (Rk 0 d))
  --> ⊢ … = ∑ c ∈ range 2, ∑ d ∈ range 3, lam ^ (c + d) * (1.5 * PP (size + 2) (Ψk dual c) (Rk 0 d))
  · rw [push]
    --> ⊢ ∑ c ∈ range 2, ∑ d ∈ range 3, ∑ a ∈ range words, ∑ b ∈ range words, ∑ u ∈ range 2, ∑ m ∈ range (2 * words + 1), slot (c + d) (2 * words + u - 2 - a - b) (2 * words) m * part u (2 * words - 2 - a - b) (gram a b c d) = …
    refine Finset.sum_congr rfl fun c h => Finset.sum_congr rfl fun d hd => ?_
    --> c : ℕ;  h : c ∈ range 2;  d : ℕ;  hd : d ∈ range 3
    --> ⊢ ∑ a ∈ range words, ∑ b ∈ range words, ∑ u ∈ range 2, ∑ m ∈ range (2 * words + 1), slot (c + d) (2 * words + u - 2 - a - b) (2 * words) m * part u (2 * words - 2 - a - b) (gram a b c d) = lam ^ (c + d) * (1.5 * PP (size + 2) (Ψk dual c) (Rk 0 d))
    rw [Finset.mem_range] at h hd
    --> h : c < 2;  hd : d < 3
    simp only [← Finset.sum_mul, slot_sum (show c + d < 4 by omega), ← Finset.mul_sum, part_sum, gram_sum F hc c hd]
  --> ⊢ ∑ c ∈ range 2, ∑ d ∈ range 3, lam ^ (c + d) * (1.5 * PP (size + 2) (Ψk dual c) (Rk 0 d)) = …
  have e : ∀ side, Ψ side = fun n => Ψk side 0 n + lam * Ψk side 1 n := fun side => funext fun n => by
    --> side : ℕ;  n : G  ⊢ Ψ side n = Ψk side 0 n + ↑lam * Ψk side 1 n
    simp only [Ψ, lay, Ψk, Finset.sum_add_distrib, Finset.mul_sum]
  simp only [Finset.sum_range_succ, Finset.sum_range_zero, zero_add, PP, SS_mul, SS_add, ← Complex.re_ofReal_mul, ← Complex.add_re]
  congr 1; funext n; congr 1
  --> n : G  ⊢ (long)
  simp only [e, A_zero, V_add, V_mul]
  simp [Rk]; ring

theorem bounds (F : Facts) {a b : ℝ} (h : 0 < a ∧ a ≤ |lam| - delta ∧ |lam| + delta < b) : Claim a ∧ ¬Claim b := by
  have ⟨⟨_, _, r3⟩, _, ends, B, ⟨s3, sd, w1, w2, w3, w4, d0, d1, _, r4⟩, _, _, ⟨m1, m2, c0⟩, _⟩ := F
  --> left✝⁵ : 1 ≤ rad;  left✝⁴ : rad ≤ tsize;  r3 : |lam| * vnorm ≤ 3 / 4 * ↑rad
  --> left✝³ : ∀ s < 3, ∀ i < steps s, ∀ p < rad, ∀ q < rad, ∀ j < 2, (p + 2 * q) % 3 ≠ 1 ∨ rad ^ 2 ≤ p ^ 2 + p * q + q ^ 2 ∨ (∀ e < 2, Numerics.tsum s (test s i e p q j) ≤ bnd s i ∧ terr s (test s i e p q j) (↑(stiff s i)) (node s (i + e)) p q j ≤ 1 / 32) ∧ (node s (i + 1) - node s i) * tdiff s (test s i 0 p q j) (test s i 1 p q j) ≤ 11 / 8
  --> ends : ∀ s < 3, node s 0 ≤ -|lam| ∧ |lam| < node s (steps s)
  --> B : ∀ s < 3, ∀ i < steps s, 0 ≤ bnd s i ∧ (stiff s i = 0 ∨ stiff s i = 1 ∧ (s = sec 0 ∨ s = sec dual) ∧ lam - eta ≤ node s i ∧ node s (i + 1) ≤ lam + eta ∧ 8 * bnd s i + 4 ≤ cmax)
  --> s3 : sec 0 < 3;  sd : (1 + sec dual + sec 0) % 3 = 0;  w1 : win < steps (sec 0)
  --> w2 : stiff (sec 0) win = 1;  w3 : node (sec 0) win ≤ lam - delta
  --> w4 : lam + delta ≤ node (sec 0) (win + 1);  d0 : 0 < delta;  d1 : delta ≤ eta;  left✝² : 0 ≤ eps
  --> r4 : (|lam| + delta) * vnorm ≤ 3 / 4 * ↑rad
  --> left✝¹ : ∀ side < dual + 1, ∀ p < size + 2, ∀ q < size + 2, (kind p q ≠ 1 ∨ ∀ j < 2, ∀ k < 3, ∑ l ∈ range words, ham side k l p q j = 0) ∧ (kind p q ≠ 2 ∨ nrm (res side p q 0) (res side p q 1) ≤ td * eps)
  --> left✝ : ∀ side < dual + 1, psi side 1 0 0 ≠ 0 ∧ (∑ p ∈ range (size + 2), ∑ q ∈ range (size + 2), if kind p q = 0 then 0 else wt p q * nrm (psi side p q 0) (psi side p q 1)) ≤ mass
  --> m1 : 0 < margin delta;  m2 : 0 < margin eta;  c0 : 0 ≤ cmax;  right✝ : True
  rw [vnorm_eq] at r3 r4
  --> r3 : |lam| * vn ≤ 3 / 4 * ↑rad;  r4 : (|lam| + delta) * vn ≤ 3 / 4 * ↑rad
  have v0 := vn_pos
  --> v0 : 0 < vn
  have hc : om * om ^ sec dual * om ^ sec 0 = 1 := by
    have := pow_eq_pow_mod (1 + sec dual + sec 0) om_cube
    --> this : om ^ (1 + sec dual + sec 0) = om ^ ((1 + sec dual + sec 0) % 3)
    rw [sd] at this; /-> this : om ^ (1 + sec dual + sec 0) = om ^ 0 -/ linear_combination this
  have P : Pair (om ^ sec 0) (om ^ sec dual) size lam eps mass cmax delta eta (Ψ 0) (Ψ dual) := by
    refine ⟨hc, trial_of F (Nat.succ_pos _), trial_of F (Nat.lt_succ_self _), fun d h1 h2 => ?_⟩
    --> d : ℝ;  h1 : delta ≤ d;  h2 : d ≤ eta
    --> ⊢ |PP (size + 2) (Ψ dual) (A 0 lam (Ψ 0))| + ((↑size + 2) ^ 2 * eps + d * (mass * vn)) * (cmax * (eps + d * (vn * (4 * mass)))) < d * |PP (size + 2) (Ψ dual) (V (Ψ 0))|
    have m : 0 < margin d := by
      obtain ⟨s, t, s0, t0, st, rfl⟩ := (Convex.mem_Icc d1).1 ⟨h1, h2⟩
      --> s t : ℝ;  s0 : 0 ≤ s;  t0 : 0 ≤ t;  st : s + t = 1;  h1 : delta ≤ s * delta + t * eta
      --> h2 : s * delta + t * eta ≤ eta  ⊢ 0 < margin (s * delta + t * eta)
      have e : margin (s * delta + t * eta) = s * margin delta + t * margin eta + s * t * cmax * (2 * mass * vnorm * (delta - eta)) ^ 2 := by
        rw [eq_sub_of_add_eq st]; unfold margin; ring
      rw [e]
      --> ⊢ 0 < s * margin delta + t * margin eta + s * t * cmax * (2 * mass * vnorm * (delta - eta)) ^ 2
      exact add_pos_of_pos_of_nonneg (convex_Ioi (0 : ℝ) m1 m2 s0 t0 st) (by positivity)
    have sl : (|kinetic| - defect) / |lam| ≤ |PP (size + 2) (Ψ dual) (V (Ψ 0))| := by
      refine div_le_of_le_mul₀ (abs_nonneg _) (abs_nonneg _) ?_
      --> ⊢ |kinetic| - defect ≤ |PP (size + 2) (Ψ dual) (V (Ψ 0))| * |lam|
      rw [kinetic_eq, defect_eq F hc, ← abs_mul]
      --> ⊢ |PP (size + 2) (Ψ dual) (A 0 0 (Ψ 0))| - |PP (size + 2) (Ψ dual) (A 0 lam (Ψ 0))| ≤ |PP (size + 2) (Ψ dual) (V (Ψ 0)) * lam|
      refine (abs_sub_abs_le_abs_sub _ _).trans_eq ?_
      --> ⊢ |PP (size + 2) (Ψ dual) (A 0 0 (Ψ 0)) - PP (size + 2) (Ψ dual) (A 0 lam (Ψ 0))| = |PP (size + 2) (Ψ dual) (V (Ψ 0)) * lam|
      rw [PP_A _ 0 lam]; congr 1; /-> ⊢ … - (PP (size + 2) (Ψ dual) (A 0 0 (Ψ 0)) - lam * PP (size + 2) (Ψ dual) (V (Ψ 0))) = … -/ ring
    rw [margin, vnorm_eq] at m
    --> m : 0 < d * ((|kinetic| - defect) / |lam|) - (defect + ((↑size + 2) ^ 2 * eps + d * (mass * vn)) * (cmax * (eps + d * (vn * (4 * mass)))))
    rw [← defect_eq F hc]
    --> ⊢ defect + … < …
    exact (sub_pos.1 m).trans_le (mul_le_mul_of_nonneg_left sl (d0.le.trans h1))
  refine P.final d0 d1 (fun l hl => ?_) (fun s hs l hl => ?_) h
  --> l : ℝ;  hl : l ∈ Set.Icc (lam - delta) (lam + delta)  ⊢ Stable (om ^ sec 0) 1 l cmax
  · have := stable_of F s3 w1 (w3.trans hl.1) (hl.2.trans w4) (le_trans (mul_le_mul_of_nonneg_right
      (abs_le.2 ⟨by linarith [hl.1, neg_abs_le lam], by linarith [hl.2, le_abs_self lam]⟩) v0.le) r4)
    --> this : Stable (om ^ sec 0) (↑(stiff (sec 0) win)) l (8 * bnd (sec 0) win + 4)
    rw [w2, Nat.cast_one] at this
    --> this : Stable (om ^ sec 0) 1 l (8 * bnd (sec 0) win + 4)
    exact this.mono ((B _ s3 _ w1).2.resolve_left (by omega)).2.2.2.2
  --> s : ℕ;  hs : s < 3;  l : ℝ;  hl : |l| ≤ |lam|
  --> ⊢ (∃ C, Stable (om ^ s) 0 l C) ∨ (om ^ s = om ^ sec 0 ∨ om ^ s = om ^ sec dual) ∧ |l - lam| ≤ eta ∧ Stable (om ^ s) 1 l cmax
  have find : ∀ n, l < node s n → ∃ i < n, node s i ≤ l ∧ l ≤ node s (i + 1) := by
    intro n
    --> n : ℕ
    induction n with
    --> ⊢ l < node s 0 → ∃ i < 0, node s i ≤ l ∧ l ≤ node s (i + 1)
    | zero => intro h; /-> h : l < node s 0 -/ linarith [(ends s hs).1, (abs_le.1 hl).1]
    | succ n ih =>
      --> ih : l < node s n → ∃ i < n, node s i ≤ l ∧ l ≤ node s (i + 1)
      --> ⊢ l < node s (n + 1) → ∃ i < n + 1, node s i ≤ l ∧ l ≤ node s (i + 1)
      intro h
      --> h : l < node s (n + 1)
      rcases le_or_gt (node s n) l with a | a
      --> h✝ : 0 < a✝ ∧ a✝ ≤ |lam| - delta ∧ |lam| + delta < b;  a : node s n ≤ l
      · exact ⟨n, n.lt_succ_self, a, h.le⟩
      --> h✝ : 0 < a✝ ∧ a✝ ≤ |lam| - delta ∧ |lam| + delta < b;  a : l < node s n
      · obtain ⟨i, hi, h⟩ := ih a
        --> i : ℕ;  hi : i < n;  h : node s i ≤ l ∧ l ≤ node s (i + 1)
        exact ⟨i, hi.trans n.lt_succ_self, h⟩
  obtain ⟨i, hi, h1, h2⟩ := find _ (((le_abs_self l).trans hl).trans_lt (ends s hs).2)
  --> i : ℕ;  hi : i < steps s;  h1 : node s i ≤ l;  h2 : l ≤ node s (i + 1)
  have S := stable_of F hs hi h1 h2 (le_trans (mul_le_mul_of_nonneg_right hl v0.le) r3)
  --> S : Stable (om ^ s) (↑(stiff s i)) l (8 * bnd s i + 4)
  rcases (B s hs i hi).2 with k | ⟨k, e, e1, e2, e3⟩
  --> k : stiff s i = 0
  · rw [k, Nat.cast_zero] at S; /-> S : Stable (om ^ s) 0 l (8 * bnd s i + 4) -/ exact .inl ⟨_, S⟩
  --> k : stiff s i = 1;  e : s = sec 0 ∨ s = sec dual;  e1 : lam - eta ≤ node s i
  --> e2 : node s (i + 1) ≤ lam + eta;  e3 : 8 * bnd s i + 4 ≤ cmax
  · rw [k, Nat.cast_one] at S
    --> S : Stable (om ^ s) 1 l (8 * bnd s i + 4)
    exact .inr ⟨e.imp (congrArg _) (congrArg _), abs_le.2 ⟨by linarith, by linarith⟩, S.mono e3⟩

end TBG
end

set_option exponentiation.threshold 200000

lemma TBG.lam_eq : Numerics.lam = 216888064840406550184842…(22096 characters) / 2 ^ 73400 := by
  norm_num [Numerics.lam, Numerics.last, Finset.sum_range_succ, Numerics.word]

theorem main : Facts → Claim (0.542692622371492989221787…(22071 characters)) ∧ ¬Claim (0.542692622371492989221787…(22071 characters)) :=
  fun F => TBG.bounds F (by rw [TBG.lam_eq, Numerics.delta]; norm_num)
```
